# CHLiN: potential at nucleus: bounds proved in Lean

## Problem

I want rigorous lower and upper bounds on the electrons' Coulomb potential at one nucleus in the ground state of a model transition state for passing a hydrogen atom from LiH to CN. That is the mean of Σ 1/rᵢ, a positive number, where rᵢ is electron i's distance from the hydrogen nucleus at (0, 0, -1.921), in atomic units. The Hamiltonian is the nonrelativistic Coulomb one, with fixed point nuclei, whose positions the Lean file below gives in bohr. If the lowest level is degenerate, I want the least value over its real wave functions.

## Result

The exact value is between 3.06489 and 13.4259. The bounds differ by 77% of the upper one.

## The claim in Lean 4

```lean
import Mathlib

open MeasureTheory

abbrev Space := EuclideanSpace ℝ (Fin 3)

/-- `N` quantum particles: their masses, their potential energy, and a condition on their wave function. -/
structure Particles (N : ℕ) where
  mass : Fin N → ℝ
  potential : (Fin N → Space) → ℝ
  Allowed : ((Fin N → Space) → ℝ) → Prop

def Particles.IsState {N : ℕ} (S : Particles N) (ψ : (Fin N → Space) → ℝ) : Prop :=
  ContDiff ℝ (⊤ : ℕ∞) ψ ∧ HasCompactSupport ψ ∧ S.Allowed ψ ∧ ∫ x, ψ x ^ 2 = 1

noncomputable def kinetic {N : ℕ} (mass : Fin N → ℝ) (ψ : (Fin N → Space) → ℝ)
    (x : Fin N → Space) : ℝ :=
  ∑ i, ∑ k, fderiv ℝ ψ x (Pi.single i (EuclideanSpace.single k 1)) ^ 2 / (2 * mass i)

noncomputable def Particles.energy {N : ℕ} (S : Particles N) (ψ : (Fin N → Space) → ℝ) : ℝ :=
  ∫ x, (kinetic S.mass ψ x + S.potential x * ψ x ^ 2)

noncomputable def Particles.groundEnergy {N : ℕ} (S : Particles N) : ℝ :=
  sInf (S.energy '' {ψ | S.IsState ψ})

/-- The Pauli principle for electrons, of which the first `up` have spin up and the rest spin down. -/
def Pauli {N : ℕ} (up : ℕ) (ψ : (Fin N → Space) → ℝ) : Prop :=
  ∀ i j : Fin N, i ≠ j → (i.val < up ↔ j.val < up) → ∀ x, ψ (x ∘ Equiv.swap i j) = -ψ x

/-- The Coulomb energy of electrons at `x`, among nuclei given as (charge, position). -/
noncomputable def coulomb {N : ℕ} (nuclei : List (ℝ × Space)) (x : Fin N → Space) : ℝ :=
  ∑ i, ((∑ j ∈ Finset.Iio i, 1 / ‖x i - x j‖) - (nuclei.map fun n => n.1 / ‖x i - n.2‖).sum)

/-- The Coulomb repulsion of the nuclei, with each pair counted once. -/
noncomputable def nuclearRepulsion : List (ℝ × Space) → ℝ
  | [] => 0
  | n :: rest => (rest.map fun m => n.1 * m.1 / ‖n.2 - m.2‖).sum + nuclearRepulsion rest

/-- `N` electrons, `up` of them with spin up, among fixed nuclei. -/
noncomputable def molecule (N up : ℕ) (nuclei : List (ℝ × Space)) : Particles N where
  mass _ := 1
  potential x := coulomb nuclei x + nuclearRepulsion nuclei
  Allowed := Pauli up

/-- The same particles, with a further condition on their wave function. -/
def Particles.restrict {N : ℕ} (S : Particles N) (P : ((Fin N → Space) → ℝ) → Prop) : Particles N :=
  { S with Allowed := fun ψ => S.Allowed ψ ∧ P ψ }

/-- The same particles, with `V` added to their potential energy. -/
def Particles.perturb {N : ℕ} (S : Particles N) (V : (Fin N → Space) → ℝ) : Particles N :=
  { S with potential := fun x => S.potential x + V x }

/-- The energy levels, by the min-max principle. They are counted from 0, with multiplicity. -/
noncomputable def Particles.level {N : ℕ} (S : Particles N) (k : ℕ) : ℝ :=
  sInf {E | ∃ ψ : Fin (k + 1) → (Fin N → Space) → ℝ, ∀ c : Fin (k + 1) → ℝ, ∑ a, c a ^ 2 = 1 →
    S.IsState (∑ a, c a • ψ a) ∧ S.energy (∑ a, c a • ψ a) ≤ E}

noncomputable def mean {N : ℕ} (f ψ : (Fin N → Space) → ℝ) : ℝ :=
  ∫ x, f x * ψ x ^ 2

/-- The value of `A` in the ground state, or its least value if there are several: the lower limit of
`A ψ` as the energy of `ψ` tends to the lowest. -/
noncomputable def Particles.groundValue {N : ℕ} (S : Particles N) (A : ((Fin N → Space) → ℝ) → ℝ) : ℝ :=
  sSup {a | ∃ ε > 0, ∀ ψ, S.IsState ψ → S.energy ψ ≤ S.groundEnergy + ε → a ≤ A ψ}

noncomputable def nuclei : List (ℝ × Space) :=
  [(3, !₂[0, 0, -5.657]), (1, !₂[0, 0, -1.921]), (6, !₂[0, 0, 2.648]),
   (7, !₂[0, 0, 0.43])]

noncomputable def quantity : ℝ :=
  (molecule 17 9 nuclei).groundValue (mean fun x => ∑ i, 1 / ‖x i - !₂[0, 0, -1.921]‖)

def Claim (bound : ℝ) : Prop :=
  bound ≤ quantity
```

## Numerical facts

These assertions were checked in ball arithmetic. The proof assumes them, as the proposition `Facts` about exact real numbers, with their definitions in the namespace `Numerics`. A body of `...` stands for an array in the certificate.

```python
def nb() -> Nat: ...
def bs(a: Nat) -> Real: ...
def bx(a: Nat, k: Nat) -> Real: ...
def co(i: Nat, a: Nat) -> Real: ...
def nr(t: Nat) -> Nat: ...
def nz(t: Nat) -> Nat: ...
def ng() -> Nat: ...
def rk() -> Nat: ...
def gr(t: Nat, i: Nat) -> Real: ...
def gz(t: Nat, i: Nat) -> Real: ...
def sc(t: Nat, k: Nat) -> Real: ...
def sw(t: Nat, k: Nat) -> Real: ...
def sz(t: Nat, k: Nat) -> Real: ...
def si(t: Nat, j: Nat, i: Nat) -> Nat: ...
def mu(t: Nat) -> Real: ...
def gd(t: Nat, k: Nat, j: Nat, i: Nat) -> Real: ...
def bo0(x: Real) -> Real:
    return sqrt(pi)/2*erf(sqrt(x))/sqrt(x) if 0.00137<x else boys(0,x)
def bo1(x: Real) -> Real:
    return (bo0(x)-exp(-x))/(2*x) if 0.00137<x else boys(1,x)
def ker(s: Real, u: Real) -> Real:
    return 2/sqrt(pi*s)*bo0(u/s)
def dker(s: Real, u: Real) -> Real:
    return -(2/sqrt(pi*s)*bo1(u/s)/s)
def pos(a: Nat) -> Real:
    return -5.657 if a==0 else -1.921 if a==1 else 2.648 if a==2 else 0.43
def ch0(a: Nat) -> Real:
    return 3 if a==0 else 1 if a==1 else 6 if a==2 else 7
def ch(t: Nat, a: Nat) -> Real:
    return ch0(a)+((3.125 if t==0 else -11) if a==1 else 0)

# The trial determinant
def dd(a: Nat, b: Nat) -> Real:
    return sum((bx(a,k)-bx(b,k))**2 for k in range(3))
@table(nb(),nb())
def ov(a: Nat, b: Nat) -> Real:
    return exp(-dd(a,b)/(bs(a)+bs(b)))/sqrt(pi*(bs(a)+bs(b)))**3
@table(nb(),nb())
def pw(a: Nat, b: Nat) -> Real:
    return bs(a)*bs(b)/(bs(a)+bs(b))
@table(nb(),nb(),3)
def pc(a: Nat, b: Nat, k: Nat) -> Real:
    return (bs(b)*bx(a,k)+bs(a)*bx(b,k))/(bs(a)+bs(b))
@table(10,9,nb())
def gs(t: Nat, i: Nat, c: Nat) -> Real:
    return co(i,c) if t==0 else gs(t-1,i,c) if i<t else gs(t-1,i,c)-sum(gs(t-1,i,a)*gs(t-1,t-1,b)*ov(a,b) for a in range(nb()) for b in range(nb()))/sum(gs(t-1,t-1,a)*gs(t-1,t-1,b)*ov(a,b) for a in range(nb()) for b in range(nb()))*gs(t-1,t-1,c)
def nm(t: Nat, i: Nat) -> Real:
    return sum(gs(t,i,a)*gs(t,i,b)*ov(a,b) for a in range(nb()) for b in range(nb()))
@table(9,nb())
def orb(i: Nat, a: Nat) -> Real:
    return gs(9,i,a)/sqrt(nm(9,i))
@table(10,nb(),nb())
def dm(n: Nat, a: Nat, b: Nat) -> Real:
    return sum(orb(i,a)*orb(i,b) for i in range(n))
def h1(a: Nat, b: Nat) -> Real:
    return ov(a,b)*(3/(bs(a)+bs(b))-2*dd(a,b)/(bs(a)+bs(b))**2)
def v1(n: Nat, a: Nat, b: Nat) -> Real:
    return ov(a,b)*ker(pw(a,b),pc(a,b,0)**2+pc(a,b,1)**2+(pc(a,b,2)-pos(n))**2)
def eri(a: Nat, b: Nat, c: Nat, d: Nat) -> Real:
    return ov(a,b)*ov(c,d)*ker(pw(a,b)+pw(c,d),sum((pc(a,b,k)-pc(c,d,k))**2 for k in range(3)))
def two() -> Real:
    @table(nb(),nb(),nb(),nb())
    def et(a: Nat, b: Nat, c: Nat, d: Nat) -> Real:
        return eri(a,b,c,d) if a<=b and c<=d else 0
    return sum(((dm(9,a,b)+dm(8,a,b))*(dm(9,c,d)+dm(8,c,d))-dm(9,a,d)*dm(9,c,b)-dm(8,a,d)*dm(8,c,b))*et(min(a,b),max(a,b),min(c,d),max(c,d)) for a in range(nb()) for b in range(nb()) for c in range(nb()) for d in range(nb()))
assert all(0<bs(a) for a in range(nb()))
assert all(0<nm(i,i) and 0<nm(9,i) for i in range(9))
assert show(sum((dm(9,a,b)+dm(8,a,b))*h1(a,b) for a in range(nb()) for b in range(nb()))+two()/2-sum(ch0(n)*sum((dm(9,a,b)+dm(8,a,b))*v1(n,a,b) for a in range(nb()) for b in range(nb())) for n in range(4)))<=-129.9144

# The one-body operators on a cylindrical grid
@table(2,300)
def mr(t: Nat, i: Nat) -> Real:
    return (gr(t,i+1)**2-gr(t,i)**2)/2
def mz(t: Nat, j: Nat) -> Real:
    return gz(t,j+1)-gz(t,j)
@table(2,300)
def qm(t: Nat, i: Nat) -> Real:
    return (gr(t,i+1)**2+gr(t,i)**2)/2
def zm(t: Nat, j: Nat) -> Real:
    return (gz(t,j+1)+gz(t,j))/2
def kr(t: Nat, i: Nat) -> Real:
    return 2*gr(t,i)**2/(mr(t,i-1)+mr(t,i)) if 0<i and i<nr(t) else 0
def kz(t: Nat, j: Nat) -> Real:
    return 2/(mz(t,j-1)+mz(t,j)) if 0<j and j<nz(t) else 0
def u0(t: Nat, j: Nat, i: Nat, c: Real) -> Real:
    return qm(t,i)+(zm(t,j)-c)**2
def soft(u: Real) -> Real:
    return sqrt(u+0.0000000000001**2)
def rlo(t: Nat, j: Nat, i: Nat, c: Real) -> Real:
    return soft(gr(t,i)**2+max(0,abs(zm(t,j)-c)-mz(t,j)/2)**2)
def rhi(t: Nat, j: Nat, i: Nat, c: Real) -> Real:
    return soft(gr(t,i+1)**2+(abs(zm(t,j)-c)+mz(t,j)/2)**2)
def nv(t: Nat, j: Nat, i: Nat, n: Nat) -> Real:
    a=rlo(t,j,i,pos(n))
    b=rhi(t,j,i,pos(n))
    r=soft(u0(t,j,i,pos(n)))
    return -ch(t,n)*((a**2+a*b+b**2-r**2)/(a*b*(a+b)) if 0<ch(t,n) else 1/r)
def ns(t: Nat, j: Nat, i: Nat, n: Nat) -> Real:
    a=rlo(t,j,i,pos(n))
    b=rhi(t,j,i,pos(n))
    r=soft(u0(t,j,i,pos(n)))
    return ch(t,n)/(a*b*(a+b) if 0<ch(t,n) else 2*r**3)
@table(250)
def wid(k: Nat) -> Real:
    return exp(real(k)/14-6)
def veff(t: Nat, j: Nat, i: Nat) -> Real:
    @table(ng())
    def sl(k: Nat) -> Real:
        return sc(t,k)*dker(wid(si(t,j,i))+sw(t,k),u0(t,j,i,sz(t,k)))
    be=sum(sl(k) for k in range(ng()))+sum(ns(t,j,i,n) for n in range(4))
    ga=sum(sl(k)*(zm(t,j)-sz(t,k)) for k in range(ng()))+sum(ns(t,j,i,n)*(zm(t,j)-pos(n)) for n in range(4))
    al=sum(sc(t,k)*ker(wid(si(t,j,i))+sw(t,k),u0(t,j,i,sz(t,k))) for k in range(ng()))+sum(nv(t,j,i,n) for n in range(4))-ker(wid(si(t,j,i))+wid(si(t,j,i)),0)/2-mu(t)+min(be,0)*(mz(t,j)/2)**2
    o=abs(be)*mr(t,i)+abs(ga)*mz(t,j)
    p=0.0014/max(mz(t,j)**2/8,gr(t,i+1)*(gr(t,i+1)-gr(t,i))**3/(8*mr(t,i)))
    return al-o**2/(p+al-o) if 0<p+al-o else -1000000000000000000
@table(2,max(nz(0),nz(1)),max(nr(0),nr(1)))
def ve(t: Nat, j: Nat, i: Nat) -> Real:
    return veff(t,j,i) if j<nz(t) and i<nr(t) else 0
def cD(t: Nat, m: Nat, j: Nat, i: Nat) -> Real:
    return 0.4985*(mz(t,j)*(kr(t,i)+kr(t,i+1))+mr(t,i)*(kz(t,j)+kz(t,j+1)))+mz(t,j)*mr(t,i)*(ve(t,j,i)+0.4985*real(m)**2/qm(t,i))
def cA(t: Nat, j: Nat, i: Nat) -> Real:
    return -0.997*mz(t,j)*kr(t,i+1)
def cC(t: Nat, j: Nat, i: Nat) -> Real:
    return -0.997*mr(t,i)*kz(t,j+1)
def cG(t: Nat, m: Nat, k: Nat, j: Nat, i: Nat) -> Real:
    return gd(t,k,j,i) if m==0 else gd(t,rk()+k,j,i) if m==1 and k<2 else 0
def pen(t: Nat, m: Nat, j: Nat, k: Nat, a: Nat) -> Real:
    return ((real(1) if a==k else 0) if a<rk() else cG(t,m,k,j,a-rk())) if a<rk()+nr(t) else (-1 if a-(rk()+nr(t))==k else 0)
def row(t: Nat, m: Nat, j: Nat, a: Nat, b: Nat) -> Real:
    return (0 if a<rk() else (cD(t,m,j,a-rk()) if b==a else 0)+(cA(t,j,a-rk()) if b==a+1 else 0)+(cC(t,j,a-rk()) if b==rk()+nr(t)+a else 0)) if a<rk()+nr(t) else 0
def gram(t: Nat, m: Nat, j: Nat, a: Nat, b: Nat) -> Real:
    return 0 if rk()+nr(t)+rk()<=max(a,b) else 100000000*sum(pen(t,m,j,k,a)*pen(t,m,j,k,b) for k in range(rk()))
# A rounded banded Cholesky factor proposes the certificate. The proof uses nothing about it.
def search(n: Nat, x: Real, lo: Nat, st: Nat) -> Nat:
    return lo if n==0 else search(n-1,x,lo if x<real(lo+st) else lo+st,st//2)
def hi(x: Nat, y: Nat) -> Nat:
    return (x//34359738368)*(y//34359738368)+36028797018963968-134217728*(x//34359738368+y//34359738368)
def lw(x: Nat, y: Nat) -> Nat:
    a=x%34359738368
    b=y%34359738368
    return ((x//34359738368)*b+(y//34359738368)*a)//256+(a//16)*(b//16)//34359738368+36028797018963968-524288*(a+b)
def fx(h: Nat, l: Nat, n: Nat) -> Real:
    return ((real(h)-n*18014398509481984)*134217728+(real(l)-n*36028797018963968))*8796093022208
def fn(h: Nat, l: Nat, n: Nat) -> Nat:
    return (h+36028797018963968-n*18014398777917440)*256+(l+262144)//524288
def ldiv(n: Nat, q: Nat, r: Nat, v: Nat) -> Nat:
    return q+2*r//v if n==0 else ldiv(n-1,4*q+4*r//v,4*r%v,v)
def quo(a: Nat, b: Nat, v: Nat) -> Nat:
    return 4611686018427387904-ldiv(31,0,b-a,v) if a<b else 4611686018427387904+ldiv(31,0,a-b,v)
def gu(t: Nat, j: Nat, i: Nat) -> Real: ...
def band(t: Nat, m: Nat, j: Nat, a: Nat, d: Nat) -> Real:
    return gram(t,m,j,a,a+d)+(row(t,m,j,a,a)+(100000000 if a<rk() else 0) if d==0 else row(t,m,j,a,a+d)/2)
def wd(t: Nat) -> Nat:
    return rk()+nr(t)
@table(2,(nz(0)+1)*wd(0))
def sca0(m: Nat, p: Nat) -> Real:
    return sqrt(band(0,m,p//wd(0),p%wd(0),0) if p//wd(0)<nz(0) else 200000000)/4000000000000000000
def bd0(m: Nat, p: Nat, d: Nat) -> Real:
    return band(0,m,p//wd(0),p%wd(0),d)/(sca0(m,p)*sca0(m,p+d))
@table(2,nz(0)*wd(0),rk())
def gq0(m: Nat, p: Nat, k: Nat) -> Nat:
    return search(63,10000*pen(0,m,p//wd(0),k,p%wd(0))/sca0(m,p)+4611686018427387904.4999371,0,4611686018427387904)
@table(2,nz(0)*wd(0),wd(0)+1)
def bn0(m: Nat, p: Nat, d: Nat) -> Nat:
    return fn(sum(hi(gq0(m,p,k),gq0(m,p+d,k)) for k in range(rk())),sum(lw(gq0(m,p,k),gq0(m,p+d,k)) for k in range(rk())),rk()) if 1<d and p%wd(0)+d<wd(0) else 9223372036854775808 if d<wd(0) and wd(0)+rk()<=p%wd(0)+d else search(64,bd0(m,p,d)/4611686018427387904+9223372036854775808.4999371,0,9223372036854775808)
@table(2,nz(0)*wd(0),wd(0)+1)
def L0(m: Nat, p: Nat, d: Nat) -> Nat:
    n=min(p,wd(0)-d)
    h=0 if p==0 else sum(hi(L0(m,p-1-(49*e+7*f+g),49*e+7*f+g+1),L0(m,p-1-(49*e+7*f+g),d+49*e+7*f+g+1)) for e in range((n+48)//49) for f in range(min(7,(n-49*e+6)//7)) for g in range(min(7,n-49*e-7*f)))
    l=0 if p==0 else sum(lw(L0(m,p-1-(49*e+7*f+g),49*e+7*f+g+1),L0(m,p-1-(49*e+7*f+g),d+49*e+7*f+g+1)) for e in range((n+48)//49) for f in range(min(7,(n-49*e+6)//7)) for g in range(min(7,n-49*e-7*f)))
    return search(63,sqrt(bd0(m,p,0)-fx(h,l,n)-2500000000000000000000)+4611686018427387904.4371,0,4611686018427387904) if d==0 else quo(bn0(m,p,d),fn(h,l,n),L0(m,p,0)-4611686018427387904)
def S0(m: Nat, j: Nat, a: Nat, b: Nat) -> Real:
    w=wd(0)
    return ((1/j if a<rk() else 0.500000000000025*cC(0,j-1,a-rk())*gu(0,j-1,a-rk())/gu(0,j,a-rk())) if a==b else 0) if m==2 else ((real(100000000) if a<rk() else 0)-(sca0(m,j*w+a)*35000000000)**2 if a==b else 0)-(0 if a<b else (1 if a==b else 2)*sca0(m,j*w+a)*sca0(m,j*w+b)*fx(sum(hi(L0(m,j*w-1-e,a+e+1),L0(m,j*w-1-e,b+e+1)) for e in range(w-a)),sum(lw(L0(m,j*w-1-e,a+e+1),L0(m,j*w-1-e,b+e+1)) for e in range(w-a)),w-a))
# Left out here: 20 repetitive lines, which define sca1, bd1, gq1, bn1, L1, S1.

def SS(t: Nat, m: Nat, j: Nat, a: Nat, b: Nat) -> Real:
    return ((real(100000000) if a<rk() else 0) if b==a else 0) if j==0 else (-1 if b==a else 0) if j==nz(t) else S0(m,j,a,b) if t==0 else S1(m,j,a,b)
def blk(t: Nat, m: Nat, j: Nat, a: Nat, b: Nat) -> Real:
    return (SS(t,m,j,a,b) if b<wd(t) else 0) if a<wd(t) else (0 if b<wd(t) else -SS(t,m,j+1,a-wd(t),b-wd(t)))
def low(t: Nat) -> Real:
    return 17*(mu(t)-0.0001)-sum(sc(t,k)*sc(t,l)*ker(sw(t,k)+sw(t,l),(sz(t,k)-sz(t,l))**2) for k in range(ng()) for l in range(ng()))/2-2*sum(cG(t,min(e,1),k,j,i)**2/(mz(t,j)*mr(t,i)) for e in range(3) for k in range(rk()) for j in range(nz(t)) for i in range(nr(t)))
assert all(0<nz(t) and gr(t,0)==0 and 10000<=gr(t,nr(t)) and gz(t,0)<=-10010 and 10010<=gz(t,nz(t)) and mu(t)<=-0.004 and all(0<=gr(t,i) and gr(t,i)<gr(t,i+1) for i in range(nr(t))) and all(gz(t,j)<gz(t,j+1) for j in range(nz(t))) and all(0<=sc(t,k) and 0<sw(t,k) for k in range(ng())) and all(si(t,j,i)<250 and -1000000000000000000<ve(t,j,i) for j in range(nz(t)) for i in range(nr(t))) for t in range(2))
assert -171.87019<=show(low(0))
assert -96.20046<=show(low(1))
assert all(psd(wd(t)+wd(t),lambda a,b: row(t,m,j,a,b)+gram(t,m,j,a,b)+blk(t,m,j,a,b)) for t in range(2) for m in range(3) for j in range(nz(t)))
```

The certificate's arrays, by value or by size: ng = 44; rk = 6; nb = 82; bs: 82; bx: 82 × 3; co: 9 × 82; nr = [156, 136]; nz = [742, 618]; gr: 2 × 301; gz: 2 × 743; sc: 2 × 44; sw: 2 × 44; sz: 2 × 44; si: 2 × 742 × 156; mu = [-1.453, -0.006]; gd: 2 × 8 × 742 × 156; gu: 2 × 742 × 156.

The calls to `show` printed:

```text
[-129.9144532082467549615325 +/- 3.30e-5]
[-171.8701821524707400395763 +/- 4.36e-23]
[-96.19967029530329378934441 +/- 1.08e-24]
```

## Proof

Comments that start with `-->` or `/->` are Lean's own output: what is new in the first goal and its hypotheses before the next tactic, apart from very long entries. In them, … is a subterm that hasn't changed since that goal or hypothesis was last shown.

```lean
open MeasureTheory Numerics Finset Real
noncomputable section
set_option maxHeartbeats 1000000

section
variable {X : Type*} [MeasureSpace X] {f g : X → ℝ} {a b : ℝ}
def HI (f : X → ℝ) (a : ℝ) : Prop := Integrable f ∧ ∫ x, f x = a
lemma HI.cg (h : HI f a) (e : ∀ x, g x = f x) (e2 : b = a) : HI g b := by rwa [funext e, e2]
lemma HI.add (h : HI f a) (k : HI g b) : HI (fun x => f x+g x) (a+b) := ⟨h.1.add k.1, by rw [integral_add h.1 k.1,h.2,k.2]⟩
lemma HI.sub (h : HI f a) (k : HI g b) : HI (fun x => f x-g x) (a-b) := ⟨h.1.sub k.1, by rw [integral_sub h.1 k.1,h.2,k.2]⟩
lemma HI.mul (h : HI f a) (c : ℝ) : HI (fun x => c*f x) (c*a) := ⟨h.1.const_mul c, by rw [integral_const_mul,h.2]⟩
lemma HI.sum {ι : Type*} (s : Finset ι) {f : ι → X → ℝ} {a : ι → ℝ} (h : ∀ i ∈ s, HI (f i) (a i)) : HI (fun x => ∑ i ∈ s, f i x) (∑ i ∈ s, a i) := …  -- left out, as it's much like another proof
lemma HI.le (h : HI f a) (k : HI g b) (e : ∀ x, f x ≤ g x) : a ≤ b := by rw [← h.2,← k.2]; exact integral_mono h.1 k.1 e
lemma HI.of (h : Integrable f) : HI f (∫ x, f x) := ⟨h,rfl⟩
end
lemma HI.pi {X : Type*} [MeasureSpace X] [SigmaFinite (volume : Measure X)] {n : ℕ} {f : Fin n → X → ℝ} {a : Fin n → ℝ} (h : ∀ i, HI (f i) (a i)) : HI (fun x : Fin n → X => ∏ i, f i (x i)) (∏ i, a i) := …  -- left out, as it's much like another proof
lemma nsq (x : Space) : ‖x‖^2 = x 0^2+x 1^2+x 2^2 := by simp [EuclideanSpace.norm_sq_eq, Fin.sum_univ_three]
@[simp] lemma bo0e (x) : bo0 x=boys 0 x := by
  unfold bo0; split_ifs with h
  swap; /-> h : ¬137e-5 < x  ⊢ boys 0 x = boys 0 x -/ rfl
  --> h : 137e-5 < x  ⊢ √π / 2 * erf √x / √x = boys 0 x
  have p : 0<x := by linarith
  have q := sqrt_pos.2 p
  --> q : 0 < √x
  have := intervalIntegral.integral_comp_mul_left (a := 0) (b := 1) (fun t => exp (-t^2)) q.ne'
  --> this : ∫ (x_1 : ℝ) in 0..1, rexp (-(√x * x_1) ^ 2) = (√x)⁻¹ • ∫ (x : ℝ) in √x * 0..√x * 1, rexp (-x ^ 2)
  simp only [mul_pow,sq_sqrt p.le,mul_zero,mul_one,smul_eq_mul] at this
  --> this : ∫ (x_1 : ℝ) in 0..1, rexp (-(x * x_1 ^ 2)) = (√x)⁻¹ * ∫ (x : ℝ) in 0..√x, rexp (-x ^ 2)
  simp only [boys,Numerics.erf,mul_zero,pow_zero,one_mul,neg_mul,this]; field_simp
lemma bo1e (x) : bo1 x=boys 1 x := …  -- left out, as it's much like another proof
lemma kere : ker=fun s u => 2/√(π*s)*boys 0 (u/s) := by ext s u; /-> s u : ℝ  ⊢ ker s u = 2 / √(π * s) * boys 0 (u / s) -/ rw [ker ,bo0e]
def gk (s u : ℝ) := exp (-u/s)/√(π*s)^3
def GG (s : ℝ) (a x : Space) := gk s (‖x-a‖^2)
lemma gk0 (s u) : 0 ≤ gk s u := by unfold gk; positivity
def mid (s t : ℝ) (a b : Space) : Space := (s+t)⁻¹ • (t•a+s•b)
section
variable {s t : ℝ}
lemma Gmul (hs : 0<s) (ht : 0<t) (a b x) : GG s a x*GG t b x = gk (s+t) (‖a-b‖^2)*GG (s*t/(s+t)) (mid s t a b) x := by
  simp only [GG,gk,div_mul_div_comm,← exp_add,← mul_pow]
  congr 2
  · simp only [nsq,mid]; simp; field_simp; ring
  · rw [← sqrt_mul (by positivity),← sqrt_mul (by positivity)]; congr 1; field_simp
open ProbabilityTheory in
lemma Gprod (hs : 0<s) (a : Space) (f : Fin 3 → ℝ → ℝ) (hf : ∀ k, Integrable (f k) (gaussianReal (a k) (s/2).toNNReal)) :
    HI (fun x : Space => GG s a x*∏ k, f k (x k)) (∏ k, ∫ y, f k y ∂gaussianReal (a k) (s/2).toNNReal) := by
  have hv : (s/2).toNNReal ≠ 0 := by simp [hs]
  have h k : HI (fun y => gaussianPDFReal (a k) (s/2).toNNReal y*f k y) (∫ y, f k y ∂gaussianReal (a k) (s/2).toNNReal) := by
    refine ⟨?_, (integral_gaussianReal_eq_integral_smul hv).symm⟩
    --> ⊢ Integrable (fun y => gaussianPDFReal (a.ofLp k) (s / 2).toNNReal y * f k y) ℙ
    have := hf k
    --> this : Integrable (f k) (gaussianReal (a.ofLp k) (s / 2).toNNReal)
    rw [gaussianReal_of_var_ne_zero _ hv, integrable_withDensity_iff_integrable_smul' (measurable_gaussianPDF _ _) (by simp [gaussianPDF])] at this
    --> this : Integrable (fun x => (gaussianPDF (a.ofLp k) (s / 2).toNNReal x).toReal • f k x) ℙ
    simpa using this
  have H := HI.pi h
  --> H : HI (fun x => ∏ i, gaussianPDFReal (a.ofLp i) (s / 2).toNNReal (x i) * f i (x i)) (∏ i, ∫ (y : ℝ), f i y ∂gaussianReal (a.ofLp i) (s / 2).toNNReal)
  have m := EuclideanSpace.volume_preserving_symm_measurableEquiv_toLp (Fin 3)
  --> m : MeasurePreserving ⇑(MeasurableEquiv.toLp 2 (Fin 3 → ℝ)).symm ℙ ℙ
  refine HI.cg ⟨m.integrable_comp_of_integrable H.1, Eq.trans (m.integral_comp' (fun x => ∏ i, gaussianPDFReal (a i) (s/2).toNNReal (x i)*f i (x i))) H.2⟩ (fun x => ?_) rfl
  --> x : Space
  --> ⊢ GG s a x * ∏ k, f k (x.ofLp k) = ((fun x => ∏ i, gaussianPDFReal (a.ofLp i) (s / 2).toNNReal (x i) * f i (x i)) ∘ ⇑(MeasurableEquiv.toLp 2 (Fin 3 → ℝ)).symm) x
  change _ = ∏ k, (gaussianPDFReal (a k) (s/2).toNNReal (x k)*f k (x k))
  --> ⊢ GG s a x * ∏ k, f k (x.ofLp k) = ∏ k, gaussianPDFReal (a.ofLp k) (s / 2).toNNReal (x.ofLp k) * f k (x.ofLp k)
  rw [prod_mul_distrib]; congr 1
  --> ⊢ GG s a x = ∏ x_1, gaussianPDFReal (a.ofLp x_1) (s / 2).toNNReal (x.ofLp x_1)
  simp only [GG,gk,nsq,Fin.prod_univ_three,gaussianPDFReal,coe_toNNReal _ (half_pos hs).le,show 2*π*(s/2)=π*s by ring,show 2*(s/2)=s by ring,neg_add,add_div,exp_add,PiLp.sub_apply]
  --> ⊢ rexp (-(x.ofLp 0 - a.ofLp 0) ^ 2 / s) * rexp (-(x.ofLp 1 - a.ofLp 1) ^ 2 / s) * rexp (-(x.ofLp 2 - a.ofLp 2) ^ 2 / s) / √(π * s) ^ 3 = (√(π * s))⁻¹ * rexp (-(x.ofLp 0 - a.ofLp 0) ^ 2 / s) * ((√(π * s))⁻¹ * rexp (-(x.ofLp 1 - a.ofLp 1) ^ 2 / s)) * ((√(π * s))⁻¹ * rexp (-(x.ofLp 2 - a.ofLp 2) ^ 2 / s))
  ring
lemma Gint (hs : 0<s) (a) : HI (GG s a) 1 := by simpa using Gprod hs a (fun _ _ => 1) (by simp)
open ProbabilityTheory in
lemma Gmom (hs : 0<s) (a : Space) (k : Fin 3) (b c : ℝ) : HI (fun x : Space => GG s a x*((x k-b)*(x k-c))) (s/2+(a k-b)*(a k-c)) := …  -- left out, as it's proved elsewhere
lemma Gov (hs : 0<s) (ht : 0<t) (a b) : HI (fun x => GG s a x*GG t b x) (gk (s+t) (‖a-b‖^2)) :=
  ((Gint (by positivity) _).mul _).cg (Gmul hs ht a b) (by simp)
lemma kerpos (hs : 0<s) (u) : 0 < ker s u := by
  simp only [kere,boys]
  refine mul_pos (by positivity) (intervalIntegral.intervalIntegral_pos_of_pos (Continuous.intervalIntegrable (by fun_prop) _ _) (fun x => by simp [exp_pos]) one_pos)
lemma kerrep (hs : 0<s) (u) : ∫ τ in Set.Ioi 0, π*gk (s+τ) u = ker s u := by
  have im : (fun t : ℝ => s/t^2-s) '' Set.Ioo 0 1 = Set.Ioi 0 := by
    ext y; constructor
    --> y : ℝ  ⊢ y ∈ (fun t => s / t ^ 2 - s) '' Set.Ioo 0 1 → y ∈ Set.Ioi 0
    · rintro ⟨t,⟨h,k⟩,rfl⟩
      --> t : ℝ;  h : 0 < t;  k : t < 1  ⊢ (fun t => s / t ^ 2 - s) t ∈ Set.Ioi 0
      simp only [Set.mem_Ioi,sub_pos]; rw [lt_div_iff₀ (by positivity)]; /-> ⊢ s * t ^ 2 < s -/ exact mul_lt_of_lt_one_right hs (by nlinarith)
    --> y : ℝ  ⊢ y ∈ Set.Ioi 0 → y ∈ (fun t => s / t ^ 2 - s) '' Set.Ioo 0 1
    · intro (h : 0<y)
      --> h : 0 < y
      refine ⟨√(s/(s+y)),⟨by positivity,?_⟩,?_⟩
      --> ⊢ √(s / (s + y)) < 1
      · rw [sqrt_lt' one_pos,div_lt_iff₀ (by positivity)]; /-> ⊢ s < 1 ^ 2 * (s + y) -/ linarith
      --> ⊢ (fun t => s / t ^ 2 - s) √(s / (s + y)) = y
      · simp only; rw [sq_sqrt (by positivity)]; field_simp; /-> ⊢ s + y - s = y -/ ring
  rw [← im,integral_image_eq_integral_abs_deriv_smul measurableSet_Ioo (f' := fun t => -(2*s/t^3))]
  --> ⊢ ∫ (x : ℝ) in Set.Ioo 0 1, |(-(2 * s / x ^ 3))| • (π * gk (s + (s / x ^ 2 - s)) u) = ker s u
  · rw [ker,bo0e,boys,intervalIntegral.integral_of_le zero_le_one,integral_Ioc_eq_integral_Ioo,← integral_const_mul]
    --> ⊢ … = ∫ (a : ℝ) in Set.Ioo 0 1, 2 / √(π * s) * (a ^ (2 * 0) * rexp (-(u / s) * a ^ 2)) ∂volume
    refine setIntegral_congr_fun measurableSet_Ioo fun t ⟨h,_⟩ => ?_
    --> t : ℝ;  x✝ : t ∈ Set.Ioo 0 1;  h : 0 < t;  right✝ : t < 1
    --> ⊢ |(-(2 * s / t ^ 3))| • (π * gk (s + (s / t ^ 2 - s)) u) = 2 / √(π * s) * (t ^ (2 * 0) * rexp (-(u / s) * t ^ 2))
    simp only [gk,add_sub_cancel,abs_neg,smul_eq_mul]
    --> ⊢ |2 * s / t ^ 3| * (π * (rexp (-u / (s / t ^ 2)) / √(π * (s / t ^ 2)) ^ 3)) = …
    rw [abs_of_pos (by positivity),← mul_div_assoc π s,sqrt_div (by positivity),sqrt_sq h.le,show -u/(s/t^2)= -(u/s)*t^2 by field_simp,div_pow,pow_succ (√_) 2,sq_sqrt (by positivity)]
    --> ⊢ 2 * s / t ^ 3 * (π * (rexp (-(u / s) * t ^ 2) / (π * s * √(π * s) / t ^ 3))) = …
    simp only [mul_zero,pow_zero]; /-> ⊢ … = 2 / √(π * s) * (1 * rexp (-(u / s) * t ^ 2)) -/ field_simp
  --> ⊢ ∀ x ∈ Set.Ioo 0 1, HasDerivWithinAt (fun t => s / t ^ 2 - s) (-(2 * s / x ^ 3)) (Set.Ioo 0 1) x
  · rintro t ⟨h,_⟩
    --> t : ℝ;  h : 0 < t;  right✝ : t < 1
    --> ⊢ HasDerivWithinAt (fun t => s / t ^ 2 - s) (-(2 * s / t ^ 3)) (Set.Ioo 0 1) t
    refine ((((hasDerivAt_const t s).div (hasDerivAt_pow 2 t) (by positivity)).sub_const s).congr_deriv ?_).hasDerivWithinAt
    --> ⊢ (0 * t ^ 2 - s * (↑2 * t ^ (2 - 1))) / (t ^ 2) ^ 2 = -(2 * s / t ^ 3)
    simp; /-> ⊢ -(s * (2 * t)) / (t ^ 2) ^ 2 = -(2 * s / t ^ 3) -/ field_simp
  --> ⊢ Set.InjOn (fun t => s / t ^ 2 - s) (Set.Ioo 0 1)
  · rintro a ⟨h,_⟩ b ⟨k,_⟩ e
    --> a : ℝ;  h : 0 < a;  right✝¹ : a < 1;  b : ℝ;  k : 0 < b;  right✝ : b < 1
    --> e : (fun t => s / t ^ 2 - s) a = (fun t => s / t ^ 2 - s) b  ⊢ a = b
    simp only [sub_left_inj] at e; field_simp at e; /-> e : b ^ 2 = a ^ 2 -/ nlinarith
lemma kerrep0 {r : ℝ} (hr : 0<r) : ∫ τ in Set.Ioi 0, π*gk (0+τ) (r^2) = 1/r := by
  rw [← integral_comp_rpow_Ioi _ (p := -2) (by norm_num),setIntegral_congr_fun measurableSet_Ioi (g := fun t => 2/√π*exp (-r^2*t^2))]
  --> ⊢ ∫ (x : ℝ) in Set.Ioi 0, 2 / √π * rexp (-r ^ 2 * x ^ 2) ∂volume = 1 / r
  · rw [integral_const_mul,integral_gaussian_Ioi,sqrt_div pi_pos.le,sqrt_sq hr.le]; /-> ⊢ 2 / √π * (√π / r / 2) = 1 / r -/ field_simp
  --> ⊢ Set.EqOn (fun x => (|(-2)| * x ^ (-2 - 1)) • (π * gk (0 + x ^ (-2)) (r ^ 2))) (fun t => 2 / √π * rexp (-r ^ 2 * t ^ 2)) (Set.Ioi 0)
  · intro t (h : 0<t)
    --> t : ℝ;  h : 0 < t
    --> ⊢ (fun x => (|(-2)| * x ^ (-2 - 1)) • (π * gk (0 + x ^ (-2)) (r ^ 2))) t = (fun t => 2 / √π * rexp (-r ^ 2 * t ^ 2)) t
    norm_num [gk,rpow_neg h.le,sqrt_mul pi_pos.le,sqrt_sq h.le,zpow_ofNat]
    --> ⊢ 2 * (t ^ 3)⁻¹ * (π * (rexp (-(r ^ 2 * t ^ 2)) / (√π * t⁻¹) ^ 3)) = 2 / √π * rexp (-(r ^ 2 * t ^ 2))
    field_simp; /-> ⊢ π = √π ^ 2 -/ rw [sq_sqrt pi_pos.le]
lemma kerint (hs : 0<s) (u) : Integrable (fun τ => π*gk (s+τ) u) (volume.restrict (Set.Ioi 0)) :=
  .of_integral_ne_zero (by rw [kerrep hs]; exact (kerpos hs u).ne')
lemma conv0 (hs : 0<s) (ht : 0≤t) (a b) : HI (fun x => GG s a x*∫ τ in Set.Ioi 0, π*gk (t+τ) (‖x-b‖^2)) (ker (s+t) (‖a-b‖^2)) := by
  let F (τ : ℝ) (x : Space) := GG s a x*(π*gk (t+τ) (‖x-b‖^2))
  have h : ∀ᵐ τ ∂volume.restrict (Set.Ioi (0:ℝ)), HI (F τ) (π*gk (s+t+τ) (‖a-b‖^2)) := by
    filter_upwards [ae_restrict_mem measurableSet_Ioi] with τ (h : 0<τ)
    --> τ : ℝ;  h : 0 < τ
    exact ((Gov hs (t := t+τ) (by positivity) a b).mul π).cg (fun x => by simp only [F,GG]; ring) (by rw [add_assoc])
  have i : Integrable (Function.uncurry F) ((volume.restrict (Set.Ioi 0)).prod volume) := by
    rw [integrable_prod_iff (Measurable.aestronglyMeasurable (by unfold F GG gk; /-> ⊢ Measurable (Function.uncurry fun τ x => rexp (-‖x - a‖ ^ 2 / s) / √(π * s) ^ 3 * (π * (rexp (-‖x - b‖ ^ 2 / (t + τ)) / √(π * (t + τ)) ^ 3))) -/ fun_prop))]
    --> ⊢ (∀ᵐ (x : ℝ) ∂volume.restrict (Set.Ioi 0), Integrable (fun y => Function.uncurry F (x, y)) volume) ∧ Integrable (fun x => ∫ (y : Space), ‖Function.uncurry F (x, y)‖) (volume.restrict (Set.Ioi 0))
    refine ⟨h.mono fun _ h => h.1,(kerint (s := s+t) (by positivity) (‖a-b‖^2)).congr (h.mono fun τ h => h.2.symm.trans ?_)⟩
    --> τ : ℝ;  h : HI (F τ) (π * gk (s + t + τ) (‖a - b‖ ^ 2))
    --> ⊢ ∫ (x : Space), F τ x = (fun x => ∫ (y : Space), ‖Function.uncurry F (x, y)‖) τ
    congr 1; ext x; /-> x : Space  ⊢ F τ x = ‖Function.uncurry F (τ, x)‖ -/ exact (norm_of_nonneg (mul_nonneg (gk0 _ _) (mul_nonneg pi_pos.le (gk0 _ _)))).symm
  simp only [← integral_const_mul]
  --> ⊢ HI (fun x => ∫ (a_1 : ℝ) in Set.Ioi 0, GG s a x * (π * gk (t + a_1) (‖x - b‖ ^ 2))) (ker (s + t) (‖a - b‖ ^ 2))
  refine ⟨i.integral_prod_right,(integral_integral_swap i).symm.trans ?_⟩
  --> ⊢ ∫ (x : ℝ) in Set.Ioi 0, ∫ (y : Space), F x y = ker (s + t) (‖a - b‖ ^ 2)
  rw [← kerrep (by positivity)]; /-> ⊢ ∫ (x : ℝ) in Set.Ioi 0, ∫ (y : Space), F x y = ∫ (τ : ℝ) in Set.Ioi 0, π * gk (s + t + τ) (‖a - b‖ ^ 2) -/ exact integral_congr_ae (h.mono fun _ h => h.2)
lemma Gnuc (hs : 0<s) (a b) : HI (fun x => GG s a x*(1/‖x-b‖)) (ker s (‖a-b‖^2)) := by
  have h := conv0 hs le_rfl a b
  --> h : HI (fun x => GG s a x * ∫ (τ : ℝ) in Set.Ioi 0, π * gk (0 + τ) (‖x - b‖ ^ 2)) (ker (s + 0) (‖a - b‖ ^ 2))
  have e : (fun x => GG s a x*∫ τ in Set.Ioi 0, π*gk (0+τ) (‖x-b‖^2)) =ᵐ[volume] fun x => GG s a x*(1/‖x-b‖) := by
    filter_upwards [Measure.ae_ne volume b] with x h
    --> x : Space;  h : x ≠ b
    --> ⊢ GG s a x * ∫ (τ : ℝ) in Set.Ioi 0, π * gk (0 + τ) (‖x - b‖ ^ 2) = GG s a x * (1 / ‖x - b‖)
    rw [kerrep0 (norm_sub_pos_iff.2 h)]
  exact ⟨h.1.congr e,by rw [← integral_congr_ae e,h.2,add_zero]⟩
lemma Geri (hs : 0<s) (ht : 0<t) (a b) : HI (fun p : Space × Space => GG s a p.1*(GG t b p.2*(1/‖p.2-p.1‖))) (ker (s+t) (‖a-b‖^2)) := by
  have h := conv0 hs ht.le a b
  --> h : HI (fun x => GG s a x * ∫ (τ : ℝ) in Set.Ioi 0, π * gk (t + τ) (‖x - b‖ ^ 2)) (ker (s + t) (‖a - b‖ ^ 2))
  have k x := (Gnuc ht b x).mul (GG s a x)
  --> k : ∀ (x : Space), HI (fun x_1 => GG s a x * (GG t b x_1 * (1 / ‖x_1 - x‖))) (GG s a x * ker t (‖b - x‖ ^ 2))
  have h : HI (fun x => ∫ y, GG s a x*(GG t b y*(1/‖y-x‖))) _ := h.cg (fun x => by rw [(k x).2,kerrep ht,norm_sub_rev]) rfl
  --> h : HI (fun x => ∫ (y : Space), GG s a x * (GG t b y * (1 / ‖y - x‖))) (ker (s + t) (‖a - b‖ ^ 2))
  have i : Integrable (fun p : Space × Space => GG s a p.1*(GG t b p.2*(1/‖p.2-p.1‖))) (volume.prod volume) := by
    rw [integrable_prod_iff (Measurable.aestronglyMeasurable (by unfold GG gk; /-> ⊢ Measurable fun p => rexp (-‖p.1 - a‖ ^ 2 / s) / √(π * s) ^ 3 * (rexp (-‖p.2 - b‖ ^ 2 / t) / √(π * t) ^ 3 * (1 / ‖p.2 - p.1‖)) -/ fun_prop))]
    --> ⊢ (∀ᵐ (x : Space), Integrable (fun y => GG s a (x, y).1 * (GG t b (x, y).2 * (1 / ‖(x, y).2 - (x, y).1‖))) volume) ∧ Integrable (fun x => ∫ (y : Space), ‖GG s a (x, y).1 * (GG t b (x, y).2 * (1 / ‖(x, y).2 - (x, y).1‖))‖) volume
    refine ⟨.of_forall fun x => (k x).1,(h.cg (fun x => ?_) rfl).1⟩
    --> x : Space  ⊢ … = ∫ (y : Space), GG s a x * (GG t b y * (1 / ‖y - x‖))
    congr 1; ext y; /-> y : Space  ⊢ ‖GG s a (x, y).1 * (GG t b (x, y).2 * (1 / ‖(x, y).2 - (x, y).1‖))‖ = GG s a x * (GG t b y * (1 / ‖y - x‖)) -/ exact norm_of_nonneg (by unfold GG gk; /-> ⊢ 0 ≤ rexp (-‖(x, y).1 - a‖ ^ 2 / s) / √(π * s) ^ 3 * (rexp (-‖(x, y).2 - b‖ ^ 2 / t) / √(π * t) ^ 3 * (1 / ‖(x, y).2 - (x, y).1‖)) -/ positivity)
  exact ⟨i,(integral_prod _ i).trans h.2⟩
lemma kerle (hs : 0<s) {r : ℝ} (hr : 0<r) : ker s (r^2) ≤ 1/r := by
  have b : 0<r^2/s := by positivity
  have h := setIntegral_mono_set (s := Set.Ioc 0 1) (t := Set.Ioi 0) (integrable_exp_neg_mul_sq b).integrableOn (.of_forall fun x => (exp_pos _).le) Set.Ioc_subset_Ioi_self.eventuallyLE
  --> h : ∫ (x : ℝ) in Set.Ioc 0 1, rexp (-(r ^ 2 / s) * x ^ 2) ≤ ∫ (x : ℝ) in Set.Ioi 0, rexp (-(r ^ 2 / s) * x ^ 2)
  simp only [kere,boys,intervalIntegral.integral_of_le zero_le_one,mul_zero,pow_zero,one_mul]
  --> ⊢ 2 / √(π * s) * ∫ (t : ℝ) in Set.Ioc 0 1, rexp (-(r ^ 2 / s) * t ^ 2) ∂volume ≤ 1 / r
  refine (mul_le_mul_of_nonneg_left h (by positivity)).trans_eq ?_
  --> ⊢ 2 / √(π * s) * ∫ (x : ℝ) in Set.Ioi 0, rexp (-(r ^ 2 / s) * x ^ 2) = 1 / r
  rw [integral_gaussian_Ioi,div_div_eq_mul_div,sqrt_div (by positivity),sqrt_sq hr.le]; /-> ⊢ 2 / √(π * s) * (√(π * s) / r / 2) = 1 / r -/ field_simp
lemma kertan (hs : 0<s) (u v) : ker s v+dker s v*(u-v) ≤ ker s u := by
  have : boys 0 (v/s)-(u-v)/s*boys 1 (v/s) ≤ boys 0 (u/s) := by
    unfold boys
    rw [← intervalIntegral.integral_const_mul,← intervalIntegral.integral_sub]
    apply intervalIntegral.integral_mono zero_le_one
    --> ⊢ IntervalIntegrable (fun u_1 => u_1 ^ (2 * 0) * rexp (-(v / s) * u_1 ^ 2) - (u - v) / s * (u_1 ^ (2 * 1) * rexp (-(v / s) * u_1 ^ 2))) volume 0 1
    any_goals exact Continuous.intervalIntegrable (by fun_prop) _ _
    --> ⊢ (fun u_1 => u_1 ^ (2 * 0) * rexp (-(v / s) * u_1 ^ 2) - (u - v) / s * (u_1 ^ (2 * 1) * rexp (-(v / s) * u_1 ^ 2))) ≤ fun u_1 => u_1 ^ (2 * 0) * rexp (-(u / s) * u_1 ^ 2)
    intro x
    --> x : ℝ  ⊢ … x ≤ (fun u_1 => …) x
    have := mul_le_mul_of_nonneg_left (add_one_le_exp (-(u/s)*x^2- -(v/s)*x^2)) (exp_pos (-(v/s)*x^2)).le
    --> this : rexp (-(v / s) * x ^ 2) * (-(u / s) * x ^ 2 - -(v / s) * x ^ 2 + 1) ≤ rexp (-(v / s) * x ^ 2) * rexp (-(u / s) * x ^ 2 - -(v / s) * x ^ 2)
    rw [← exp_add,add_sub_cancel] at this
    --> this : rexp (-(v / s) * x ^ 2) * (-(u / s) * x ^ 2 - -(v / s) * x ^ 2 + 1) ≤ rexp (-(u / s) * x ^ 2)
    simp only; /-> ⊢ x ^ (2 * 0) * rexp (-(v / s) * x ^ 2) - (u - v) / s * (x ^ (2 * 1) * rexp (-(v / s) * x ^ 2)) ≤ x ^ (2 * 0) * rexp (-(u / s) * x ^ 2) -/ linear_combination this
  have := mul_le_mul_of_nonneg_left this (show 0≤2/√(π*s) by positivity)
  --> this : 2 / √(π * s) * (boys 0 (v / s) - (u - v) / s * boys 1 (v / s)) ≤ 2 / √(π * s) * boys 0 (u / s)
  simp only [kere,dker,bo1e]; /-> ⊢ 2 / √(π * s) * boys 0 (v / s) + -(2 / √(π * s) * boys 1 (v / s) / s) * (u - v) ≤ 2 / √(π * s) * boys 0 (u / s) -/ linear_combination this
@[fun_prop] lemma kercont (s) : Continuous (ker s) := by simp only [kere,boys]; fun_prop
lemma kerpsd {ι : Type} (I : Finset ι) (c s : ι → ℝ) (a : ι → Space) (hs : ∀ i ∈ I, 0<s i) : 0 ≤ ∑ i ∈ I, ∑ j ∈ I, c i*c j*ker (s i+s j) (‖a i-a j‖^2) := by
  have p (p) (h : p ∈ I ×ˢ I) : 0<s p.1+s p.2 := add_pos (hs _ (mem_product.1 h).1) (hs _ (mem_product.1 h).2)
  rw [← sum_product',sum_congr rfl (g := fun p => ∫ τ in Set.Ioi 0, c p.1*c p.2*(π*gk (s p.1+s p.2+τ) (‖a p.1-a p.2‖^2))) (fun q h => by rw [integral_const_mul,kerrep (p q h)]),← integral_finset_sum _ fun q h => (kerint (p q h) _).const_mul _]
  --> ⊢ 0 ≤ ∫ (a_1 : ℝ) in Set.Ioi 0, ∑ i ∈ I ×ˢ I, c i.1 * c i.2 * (π * gk (s i.1 + s i.2 + a_1) (‖a i.1 - a i.2‖ ^ 2))
  refine setIntegral_nonneg measurableSet_Ioi fun τ (h : 0<τ) => ?_
  --> τ : ℝ;  h : 0 < τ
  --> ⊢ 0 ≤ ∑ i ∈ I ×ˢ I, c i.1 * c i.2 * (π * gk (s i.1 + s i.2 + τ) (‖a i.1 - a i.2‖ ^ 2))
  have H := (HI.sum I fun i hi => HI.sum I fun j hj => (Gov (add_pos (hs i hi) (half_pos h)) (add_pos (hs j hj) (half_pos h)) (a i) (a j)).mul (c i*c j)).mul π
  --> H : HI (fun x => π * ∑ i ∈ I, ∑ i_1 ∈ I, c i * c i_1 * (GG (s i + τ / 2) (a i) x * GG (s i_1 + τ / 2) (a i_1) x)) (π * ∑ i ∈ I, ∑ i_1 ∈ I, c i * c i_1 * gk (s i + τ / 2 + (s i_1 + τ / 2)) (‖a i - a i_1‖ ^ 2))
  have := (HI.of (integrable_zero Space ℝ _)).le H fun x => by
    --> x : Space
    --> ⊢ 0 x ≤ π * ∑ i ∈ I, ∑ i_1 ∈ I, c i * c i_1 * (GG (s i + τ / 2) (a i) x * GG (s i_1 + τ / 2) (a i_1) x)
    refine mul_nonneg pi_pos.le ?_
    --> ⊢ 0 ≤ ∑ i ∈ I, ∑ i_1 ∈ I, c i * c i_1 * (GG (s i + τ / 2) (a i) x * GG (s i_1 + τ / 2) (a i_1) x)
    simp only [mul_mul_mul_comm (c _) (c _),← sum_mul_sum]; /-> ⊢ 0 ≤ (∑ i ∈ I, c i * GG (s i + τ / 2) (a i) x) * ∑ i ∈ I, c i * GG (s i + τ / 2) (a i) x -/ exact mul_self_nonneg _
  --> this : ∫ (x : Space), 0 x ≤ π * ∑ i ∈ I, ∑ i_1 ∈ I, c i * c i_1 * gk (s i + τ / 2 + (s i_1 + τ / 2)) (‖a i - a i_1‖ ^ 2)
  simp only [Pi.zero_apply,integral_zero,mul_sum] at this
  --> this : 0 ≤ ∑ x ∈ I, ∑ i ∈ I, π * (c x * c i * gk (s x + τ / 2 + (s i + τ / 2)) (‖a x - a i‖ ^ 2))
  rw [sum_product]
  --> ⊢ 0 ≤ ∑ x ∈ I, ∑ y ∈ I, c (x, y).1 * c (x, y).2 * (π * gk (s (x, y).1 + s (x, y).2 + τ) (‖a (x, y).1 - a (x, y).2‖ ^ 2))
  refine this.trans_eq (sum_congr rfl fun i _ => sum_congr rfl fun j _ => ?_)
  --> i : ι;  x✝¹ : i ∈ I;  j : ι;  x✝ : j ∈ I
  --> ⊢ π * (c i * c j * gk (s i + τ / 2 + (s j + τ / 2)) (‖a i - a j‖ ^ 2)) = c (i, j).1 * c (i, j).2 * (π * gk (s (i, j).1 + s (i, j).2 + τ) (‖a (i, j).1 - a (i, j).2‖ ^ 2))
  rw [show s i+τ/2+(s j+τ/2)=s i+s j+τ by ring]; /-> ⊢ π * (c i * c j * gk (s i + s j + τ) (‖a i - a j‖ ^ 2)) = … -/ ring
end
def ee (k : Fin 3) : Space := EuclideanSpace.single k 1
def ax (z : ℝ) : Space := !₂[0,0,z]
lemma Gsm (s a) : ContDiff ℝ (⊤:ℕ∞) (GG s a) := by
  have : ContDiff ℝ (⊤:ℕ∞) fun x : Space => ‖x-a‖^2 := (contDiff_id.sub contDiff_const).norm_sq ℝ
  exact (this.neg.div_const s).exp.div_const _
lemma Gder (s a x k) : fderiv ℝ (GG s a) x (ee k) = -2/s*(x k-a k)*GG s a x := by
  have h : HasFDerivAt (GG s a) _ x := ((((hasFDerivAt_id (𝕜 := ℝ) x).sub_const a).norm_sq.neg.mul_const s⁻¹).exp.mul_const (√(π*s)^3)⁻¹)
  rw [h.fderiv]; simp [ee,GG,gk,EuclideanSpace.inner_single_right,div_eq_mul_inv]; ring
lemma Gkin {s t : ℝ} (hs : 0<s) (ht : 0<t) (a b) : HI (fun x => ∑ k, fderiv ℝ (GG s a) x (ee k)*fderiv ℝ (GG t b) x (ee k)/2) (gk (s+t) (‖a-b‖^2)*(3/(s+t)-2*‖a-b‖^2/(s+t)^2)) := by
  refine (HI.sum univ fun k _ => (Gmom (s := s*t/(s+t)) (by positivity) (mid s t a b) k (a k) (b k)).mul (2/s/t*gk (s+t) (‖a-b‖^2))).cg (fun x => sum_congr rfl fun k _ => ?_) ?_
  --> x : Space;  k : Fin 3;  x✝ : k ∈ univ
  --> ⊢ … = 2 / s / t * gk (s + t) (‖a - b‖ ^ 2) * (GG (s * t / (s + t)) (mid s t a b) x * ((x.ofLp k - a.ofLp k) * (x.ofLp k - b.ofLp k)))
  · rw [Gder,Gder]; /-> ⊢ -2 / s * (x.ofLp k - a.ofLp k) * GG s a x * (-2 / t * (x.ofLp k - b.ofLp k) * GG t b x) / 2 = … -/ linear_combination (2/s/t*(x k-a k)*(x k-b k))*Gmul hs ht a b x
  --> ⊢ gk (s + t) (‖a - b‖ ^ 2) * … = ∑ i, 2 / s / t * gk (s + t) (‖a - b‖ ^ 2) * (s * t / (s + t) / 2 + ((mid s t a b).ofLp i - a.ofLp i) * ((mid s t a b).ofLp i - b.ofLp i))
  · generalize gk _ _ = g
    --> g : ℝ  ⊢ g * … = ∑ i, 2 / s / t * g * …
    rw [nsq]; simp [Fin.sum_univ_three,mid]; field_simp; ring
def ins {n : ℕ} (i : Fin (n+1)) (y : Space) (x : Fin n → Space) : Fin (n+1) → Space := i.insertNth y x
lemma HIins {n : ℕ} (i : Fin (n+1)) (f : (Fin (n+1) → Space) → ℝ) (a) : HI f a ↔ HI (fun p : Space × (Fin n → Space) => f (ins i p.1 p.2)) a := by
  have m := (volume_preserving_piFinSuccAbove (fun _ => Space) i).symm
  --> m : MeasurePreserving (⇑(MeasurableEquiv.piFinSuccAbove (fun x => Space) i).symm) volume volume
  unfold HI
  --> ⊢ Integrable f volume ∧ ∫ (x : Fin (n + 1) → Space), f x = a ↔ Integrable (fun p => f (ins i p.1 p.2)) volume ∧ ∫ (x : Space × (Fin n → Space)), (fun p => f (ins i p.1 p.2)) x = a
  rw [← m.integrable_comp_emb (MeasurableEquiv.measurableEmbedding _),← m.integral_comp']; /-> ⊢ Integrable (f ∘ ⇑(MeasurableEquiv.piFinSuccAbove (fun x => Space) i).symm) volume ∧ ∫ (x : Space × (Fin n → Space)), f ((MeasurableEquiv.piFinSuccAbove (fun x => Space) i).symm x) ∂volume = a ↔ … -/ rfl
lemma int1 {n : ℕ} (i : Fin n) {f : Fin n → Space → ℝ} {o : Fin n → ℝ} (h : ∀ k, HI (f k) (o k)) {g : Space → ℝ} {a} (hg : HI g a) :
    HI (fun x : Fin n → Space => g (x i)*∏ k, if k=i then 1 else f k (x k)) (a*∏ k, if k=i then 1 else o k) := by
  refine (HI.pi (f := fun k y => (if k=i then g y else 1)*if k=i then 1 else f k y) (a := fun k => (if k=i then a else 1)*if k=i then 1 else o k) fun k => ?_).cg (fun x => ?_) ?_
  --> k : Fin n
  --> ⊢ HI (fun y => (if k = i then g y else 1) * if k = i then 1 else f k y) ((if k = i then a else 1) * if k = i then 1 else o k)
  · by_cases e : k=i <;> simp [e,hg,h]
  --> x : Fin n → Space
  --> ⊢ (g (x i) * ∏ k, if k = i then 1 else f k (x k)) = ∏ i_1, (if i_1 = i then g (x i_1) else 1) * if i_1 = i then 1 else f i_1 (x i_1)
  all_goals rw [prod_mul_distrib]; simp
lemma pone {n : ℕ} (i : Fin n) (f : Fin n → ℝ) : ∏ k, f k = f i*∏ k, if k=i then 1 else f k := by
  simp [prod_ite,filter_ne',mul_prod_erase]
lemma int2 {n : ℕ} (i j : Fin (n+1)) (ne : j≠i) {f : Fin (n+1) → Space → ℝ} {o : Fin (n+1) → ℝ} (m : ∀ k, Measurable (f k)) (h : ∀ k, HI (f k) (o k))
    (h1 : ∀ y, Integrable fun x => f j x*(1/‖x-y‖)) {a} (h2 : HI (fun p : Space × Space => f i p.1*(f j p.2*(1/‖p.2-p.1‖))) a) :
    HI (fun x : Fin (n+1) → Space => 1/‖x j-x i‖*∏ k, f k (x k)) (a*∏ k, if k=i ∨ k=j then 1 else o k) := by
  obtain ⟨j,rfl⟩ := Fin.exists_succAbove_eq ne
  --> j : Fin n;  ne : i.succAbove j ≠ i
  --> h1 : ∀ (y : Space), Integrable (fun x => f (i.succAbove j) x * (1 / ‖x - y‖)) volume
  --> h2 : HI (fun p => f i p.1 * (f (i.succAbove j) p.2 * (1 / ‖p.2 - p.1‖))) a
  --> ⊢ HI (fun x => 1 / ‖x (i.succAbove j) - x i‖ * ∏ k, f k (x k)) (a * ∏ k, if k = i ∨ k = i.succAbove j then 1 else o k)
  rw [HIins i]
  --> ⊢ HI (fun p => 1 / ‖ins i p.1 p.2 (i.succAbove j) - ins i p.1 p.2 i‖ * ∏ k, f k (ins i p.1 p.2 k)) …
  simp only [Fin.prod_univ_succAbove _ i,ins,Fin.insertNth_apply_same,Fin.insertNth_apply_succAbove,true_or,if_true,one_mul,Fin.succAbove_ne,false_or,Fin.succAbove_right_inj]
  --> ⊢ HI (fun p => 1 / ‖p.2 j - p.1‖ * (f i p.1 * ∏ x, f (i.succAbove x) (p.2 x))) (a * ∏ x, if x = j then 1 else o (i.succAbove x))
  set F := fun p : Space × (Fin n → Space) => 1/‖p.2 j-p.1‖*(f i p.1*∏ k, f (i.succAbove k) (p.2 k))
  --> ⊢ HI F (a * ∏ x, if x = j then 1 else o (i.succAbove x))
  have A y := (int1 j (fun k => h (i.succAbove k)) (HI.of ((h1 y).const_mul (f i y)))).cg (g := fun x => F (y,x)) (fun x => by simp only [F]; rw [pone j]; ring) rfl
  --> A : ∀ (y : Space), HI (fun x => F (y, x)) ((∫ (x : Space), f i y * (f (i.succAbove j) x * (1 / ‖x - y‖))) * ∏ k, if k = j then 1 else o (i.succAbove k))
  have B y := (int1 j (fun k => HI.of (h (i.succAbove k)).1.norm) (HI.of ((h1 y).const_mul (f i y)).norm)).cg (g := fun x => ‖F (y,x)‖) (fun x => by simp only [F,norm_mul,norm_prod]; rw [pone j]; ring) rfl
  --> B : ∀ (y : Space), HI (fun x => ‖F (y, x)‖) ((∫ (x : Space), ‖f i y * (f (i.succAbove j) x * (1 / ‖x - y‖))‖) * ∏ k, if k = j then 1 else ∫ (x : Space), ‖f (i.succAbove k) x‖)
  have I : Integrable F (volume.prod volume) := by
    rw [integrable_prod_iff (Measurable.aestronglyMeasurable (by unfold F; /-> ⊢ Measurable fun p => 1 / ‖p.2 j - p.1‖ * (f i p.1 * ∏ k, f (i.succAbove k) (p.2 k)) -/ fun_prop))]
    --> ⊢ (∀ᵐ (x : Space), Integrable (fun y => F (x, y)) volume) ∧ Integrable (fun x => ∫ (y : Fin n → Space), ‖F (x, y)‖) volume
    refine ⟨.of_forall fun y => (A y).1,?_⟩
    --> ⊢ Integrable (fun x => ∫ (y : Fin n → Space), ‖F (x, y)‖) volume
    simp only [fun y => (B y).2]; /-> ⊢ Integrable (fun x => (∫ (x_1 : Space), ‖f i x * (f (i.succAbove j) x_1 * (1 / ‖x_1 - x‖))‖) * ∏ k, if k = j then 1 else ∫ (x : Space), ‖f (i.succAbove k) x‖) volume -/ exact h2.1.integral_norm_prod_left.mul_const _
  refine ⟨I,(integral_prod _ I).trans ?_⟩
  --> ⊢ ∫ (x : Space) (y : Fin n → Space), F (x, y) = a * ∏ x, if x = j then 1 else o (i.succAbove x)
  simp only [fun y => (A y).2]; rw [integral_mul_const]; congr 1
  --> ⊢ ∫ (a : Space) (x : Space), f i a * (f (i.succAbove j) x * (1 / ‖x - a‖)) = a
  exact (integral_prod _ h2.1).symm.trans h2.2
abbrev Cf := Fin 17 → Space
def Vee (x : Cf) : ℝ := ∑ i, ∑ j, 1/‖x j-x i‖
def Vn (n : ℕ) (x : Cf) : ℝ := ∑ i, 1/‖x i-ax (pos n)‖
lemma coul (x : Cf) : coulomb nuclei x = 1/2*Vee x-∑ n ∈ range 4, ch0 n*Vn n x := by
  rw [coulomb,sum_sub_distrib]; congr 1
  --> ⊢ ∑ x_1, ∑ j < x_1, 1 / ‖x x_1 - x j‖ = 1 / 2 * Vee x
  · have e i j : 1/‖x j-x i‖ = (if j < i then 1/‖x i-x j‖ else 0)+(if i<j then 1/‖x j-x i‖ else 0) := by
      rcases lt_trichotomy i j with h|h|h
      --> h : i < j
      · simp [h,h.not_gt]
      --> h : i = j
      · simp [h]
      --> h : j < i
      · simp [h,h.not_gt,norm_sub_rev]
    rw [Vee,sum_congr rfl fun i _ => sum_congr rfl fun j _ => e i j]
    --> ⊢ ∑ x_1, ∑ j < x_1, 1 / ‖x x_1 - x j‖ = 1 / 2 * ∑ i, ∑ j, ((if j < i then 1 / ‖x i - x j‖ else 0) + if i < j then 1 / ‖x j - x i‖ else 0)
    simp only [sum_add_distrib]
    --> ⊢ ∑ x_1, ∑ j < x_1, 1 / ‖x x_1 - x j‖ = 1 / 2 * ((∑ x_1, ∑ x_2, if x_2 < x_1 then 1 / ‖x x_1 - x x_2‖ else 0) + ∑ x_1, ∑ x_2, if x_1 < x_2 then 1 / ‖x x_2 - x x_1‖ else 0)
    rw [sum_comm (f := fun i j => if i<j then 1/‖x j-x i‖ else 0)]
    --> ⊢ ∑ x_1, ∑ j < x_1, 1 / ‖x x_1 - x j‖ = 1 / 2 * (… + ∑ y, ∑ x_1, if x_1 < y then 1 / ‖x y - x x_1‖ else 0)
    simp only [← sum_filter,filter_gt_eq_Iio]; /-> ⊢ ∑ x_1, ∑ j < x_1, 1 / ‖x x_1 - x j‖ = 1 / 2 * (∑ x_1, ∑ j < x_1, 1 / ‖x x_1 - x j‖ + ∑ x_1, ∑ j < x_1, 1 / ‖x x_1 - x j‖) -/ ring
  --> ⊢ ∑ x_1, (List.map (fun n => n.1 / ‖x x_1 - n.2‖) nuclei).sum = ∑ n ∈ range 4, ch0 n * Vn n x
  · simp only [Vn,mul_sum]; rw [sum_comm]; refine sum_congr rfl fun i _ => ?_
    --> i : Fin 17;  x✝ : i ∈ univ
    --> ⊢ (List.map (fun n => n.1 / ‖x i - n.2‖) nuclei).sum = ∑ x_1 ∈ range 4, ch0 x_1 * (1 / ‖x i - ax (pos x_1)‖)
    simp [nuclei,sum_range_succ,ch0,pos,ax]; /-> ⊢ 3 / ‖x i - !₂[0, 0, -5.657]‖ + (‖x i - !₂[0, 0, -1.921]‖⁻¹ + (6 / ‖x i - !₂[0, 0, 2.648]‖ + 7 / ‖x i - !₂[0, 0, 0.43]‖)) = 3 * ‖x i - !₂[0, 0, -5.657]‖⁻¹ + ‖x i - !₂[0, 0, -1.921]‖⁻¹ + 6 * ‖x i - !₂[0, 0, 2.648]‖⁻¹ + 7 * ‖x i - !₂[0, 0, 0.43]‖⁻¹ -/ ring

section
open Equiv
variable {n : ℕ} (c : Fin n → Bool)
def PG : Finset (Perm (Fin n)) := {σ | ∀ i, c (σ i)=c i}
lemma mPG {σ} : σ ∈ PG c ↔ ∀ i, c (σ i)=c i := by simp [PG]
lemma PGpos : (0:ℝ) < #(PG c) := by exact_mod_cast card_pos.2 ⟨1,by simp [PG]⟩
def sg (σ : Perm (Fin n)) : ℝ := ((Perm.sign σ : ℤ) : ℝ)
lemma sg2 (σ : Perm (Fin n)) : sg σ*sg σ=1 := by unfold sg; rcases Int.units_eq_one_or (Perm.sign σ) with h|h <;> simp [h]
lemma sgs (σ : Perm (Fin n)) {i j} (h : i≠j) : sg (σ*swap i j) = -sg σ := by simp [sg,h]
lemma PGs {σ} (h : σ ∈ PG c) (i j) : σ*swap i j ∈ PG c ↔ c i=c j := by
  rw [mPG] at *; simp only [Perm.mul_apply,h]
  exact ⟨fun h => by simpa using h j,fun h k => by grind⟩
lemma peq {σ τ : Perm (Fin n)} (i) (h : ∀ k, k≠i → σ k=τ k) : τ=σ := by
  obtain ⟨k,e⟩ := τ.surjective (σ i)
  have := σ.injective (a₁ := k) (a₂ := i)
  refine Equiv.ext fun l => ?_; grind
lemma peq2 {σ τ : Perm (Fin n)} (i j) (h : ∀ k, ¬(k=i ∨ k=j) → σ k=τ k) : τ=σ ∨ τ=σ*swap i j := by
  obtain ⟨k,e⟩ := τ.surjective (σ i)
  have := σ.injective (a₁ := k) (a₂ := i)
  by_cases q : k=i
  · left; apply peq j; grind
  · right; apply peq i; simp only [Perm.mul_apply]; grind
variable (φ : Fin n → Space → ℝ)
def Sl (x : Fin n → Space) := ∑ σ ∈ PG c, sg σ*∏ k, φ (σ k) (x k)
def Sl1 (i : Fin n) (u : Fin n → Space → ℝ) (x : Fin n → Space) := ∑ σ ∈ PG c, sg σ*(u (σ i) (x i)*∏ k, if k=i then 1 else φ (σ k) (x k))
def ON := ∀ i j, c i=c j → HI (fun x => φ i x*φ j x) (if i=j then 1 else 0)
lemma Slanti {i j} (ne : i≠j) (h : c i=c j) (x) : Sl c φ (x ∘ swap i j) = -Sl c φ x := by
  rw [Sl,Sl,← sum_neg_distrib]
  refine sum_nbij' (·*swap i j) (·*swap i j) (fun σ k => (PGs c k i j).2 h) (fun σ k => (PGs c k i j).2 h) (by simp) (by simp) fun σ _ => ?_
  rw [sgs _ ne,← Equiv.prod_comp (swap i j)]; simp
lemma Slsm (h : ∀ i, ContDiff ℝ (⊤:ℕ∞) (φ i)) : ContDiff ℝ (⊤:ℕ∞) (Sl c φ) :=
  ContDiff.sum fun σ _ => contDiff_const.mul (contDiff_prod fun k _ => (h _).comp (contDiff_apply ℝ _ k))
lemma Slder (h : ∀ i, Differentiable ℝ (φ i)) (x i v) : fderiv ℝ (Sl c φ) x (Pi.single i v) = Sl1 c φ i (fun a y => fderiv ℝ (φ a) y v) x := by
  have H : HasFDerivAt (Sl c φ) _ x := HasFDerivAt.fun_sum (u := PG c) fun σ _ => (HasFDerivAt.finset_prod (u := univ) fun k _ => (h (σ k) (x k)).hasFDerivAt.comp x (hasFDerivAt_apply (𝕜 := ℝ) k x)).const_mul (sg σ)
  --> H : HasFDerivAt (Sl c φ) (∑ i ∈ PG c, sg i • ∑ i_1, (∏ j ∈ univ.erase i_1, φ (i j) (x j)) • fderiv ℝ (φ (i i_1)) (x i_1) ∘SL ContinuousLinearMap.proj i_1) x
  rw [H.fderiv,ContinuousLinearMap.sum_apply]; refine sum_congr rfl fun σ _ => ?_
  --> σ : Perm (Fin n);  x✝ : σ ∈ PG c
  --> ⊢ (sg σ • ∑ i, (∏ j ∈ univ.erase i, φ (σ j) (x j)) • fderiv ℝ (φ (σ i)) (x i) ∘SL ContinuousLinearMap.proj i) (Pi.single i v) = sg σ * ((fun a y => (fderiv ℝ (φ a) y) v) (σ i) (x i) * ∏ k, if k = i then 1 else φ (σ k) (x k))
  rw [ContinuousLinearMap.smul_apply,ContinuousLinearMap.sum_apply,sum_eq_single i]
  --> ⊢ sg σ • ((∏ j ∈ univ.erase i, φ (σ j) (x j)) • …) (Pi.single i v) = …
  · simp [prod_ite,filter_ne',mul_comm]
  --> ⊢ ∀ b ∈ univ, b ≠ i → ((∏ j ∈ univ.erase b, φ (σ j) (x j)) • fderiv ℝ (φ (σ b)) (x b) ∘SL ContinuousLinearMap.proj b) (Pi.single i v) = 0
  · simp +contextual
  --> ⊢ i ∉ univ → ((∏ j ∈ univ.erase i, φ (σ j) (x j)) • …) (Pi.single i v) = 0
  · simp
variable {c φ}
lemma ON.p (o : ON c φ) {σ τ} (h : σ ∈ PG c) (g : τ ∈ PG c) (k) : HI (fun x => φ (σ k) x*φ (τ k) x) (if σ k=τ k then 1 else 0) := o _ _ (by rw [(mPG c).1 h,(mPG c).1 g])
lemma ON.one (o : ON c φ) (u v : Fin n → Space → ℝ) (h : ∀ a b, Integrable fun x => u a x*v b x) (i) :
    HI (fun x => Sl1 c φ i u x*Sl1 c φ i v x) (∑ σ ∈ PG c, ∫ x, u (σ i) x*v (σ i) x) := by
  refine (HI.sum (PG c) fun σ hs => HI.sum (PG c) fun τ ht => (int1 i (o.p hs ht) (HI.of (h (σ i) (τ i)))).mul (sg σ*sg τ)).cg (fun x => ?_) (sum_congr rfl fun σ hs => ?_)
  --> x : Fin n → Space
  --> ⊢ Sl1 c φ i u x * Sl1 c φ i v x = ∑ i_1 ∈ PG c, ∑ i_2 ∈ PG c, sg i_1 * sg i_2 * (u (i_1 i) (x i) * v (i_2 i) (x i) * ∏ k, if k = i then 1 else φ (i_1 k) (x k) * φ (i_2 k) (x k))
  · rw [Sl1,Sl1,sum_mul_sum]; refine sum_congr rfl fun σ _ => sum_congr rfl fun τ _ => ?_
    --> σ : Perm (Fin n);  x✝¹ : σ ∈ PG c;  τ : Perm (Fin n);  x✝ : τ ∈ PG c
    --> ⊢ sg σ * (u (σ i) (x i) * ∏ k, if k = i then 1 else φ (σ k) (x k)) * (sg τ * (v (τ i) (x i) * ∏ k, if k = i then 1 else φ (τ k) (x k))) = sg σ * sg τ * (u (σ i) (x i) * v (τ i) (x i) * ∏ k, if k = i then 1 else φ (σ k) (x k) * φ (τ k) (x k))
    rw [mul_mul_mul_comm,mul_mul_mul_comm (u _ _),← prod_mul_distrib]; congr 3; ext k; /-> k : Fin n  ⊢ ((if k = i then 1 else φ (σ k) (x k)) * if k = i then 1 else φ (τ k) (x k)) = … -/ split_ifs <;> simp
  --> σ : Perm (Fin n);  hs : σ ∈ PG c
  --> ⊢ … = ∑ i_1 ∈ PG c, sg σ * sg i_1 * ((∫ (x : Space), u (σ i) x * v (i_1 i) x) * ∏ k, if k = i then 1 else if σ k = i_1 k then 1 else 0)
  · rw [sum_eq_single_of_mem σ hs]
    --> ⊢ … = sg σ * sg σ * ((∫ (x : Space), u (σ i) x * v (σ i) x) * ∏ k, if k = i then 1 else if σ k = σ k then 1 else 0)
    · simp [sg2]
    --> ⊢ ∀ b ∈ PG c, b ≠ σ → sg σ * sg b * ((∫ (x : Space), u (σ i) x * v (b i) x) * ∏ k, if k = i then 1 else if σ k = b k then 1 else 0) = 0
    · intro τ _ ne
      --> τ : Perm (Fin n);  a✝ : τ ∈ PG c;  ne : τ ≠ σ
      --> ⊢ sg σ * sg τ * ((∫ (x : Space), u (σ i) x * v (τ i) x) * ∏ k, if k = i then 1 else if σ k = τ k then 1 else 0) = 0
      have := mt (peq i) ne; push Not at this; obtain ⟨k,a,b⟩ := this
      --> k : Fin n;  a : k ≠ i;  b : σ k ≠ τ k
      rw [prod_eq_zero (mem_univ k)] <;> simp [a,b]
lemma ON.ones (o : ON c φ) (u v : Fin n → Space → ℝ) (h : ∀ a b, Integrable fun x => u a x*v b x) :
    HI (fun x => ∑ i, Sl1 c φ i u x*Sl1 c φ i v x) (#(PG c)*∑ i, ∫ x, u i x*v i x) := by
  refine (HI.sum univ fun i _ => o.one u v h i).cg (fun _ => rfl) ?_
  --> ⊢ ↑(#(PG c)) * ∑ i, ∫ (x : Space), u i x * v i x = ∑ i, ∑ σ ∈ PG c, ∫ (x : Space), u (σ i) x * v (σ i) x
  rw [sum_comm,sum_congr rfl fun σ _ => Equiv.sum_comp σ (fun i => ∫ x, u i x*v i x)]; /-> ⊢ ↑(#(PG c)) * ∑ i, ∫ (x : Space), u i x * v i x = ∑ σ ∈ PG c, ∑ i, ∫ (x : Space), u i x * v i x -/ simp
lemma ON.pot (o : ON c φ) (w : Space → ℝ) (h : ∀ a b, Integrable fun x => φ a x*φ b x*w x) :
    HI (fun x => (∑ i, w (x i))*Sl c φ x^2) (#(PG c)*∑ i, ∫ x, φ i x*φ i x*w x) := by
  simp only [mul_assoc] at *
  --> h : ∀ (a b : Fin n), Integrable (fun x => φ a x * (φ b x * w x)) volume
  --> ⊢ HI (fun x => (∑ i, w (x i)) * Sl c φ x ^ 2) (↑(#(PG c)) * ∑ x, ∫ (x_1 : Space), φ x x_1 * (φ x x_1 * w x_1))
  refine (o.ones φ _ h).cg (fun x => ?_) rfl
  --> x : Fin n → Space
  --> ⊢ (∑ i, w (x i)) * Sl c φ x ^ 2 = ∑ i, Sl1 c φ i φ x * Sl1 c φ i (fun b x => φ b x * w x) x
  rw [sum_mul]; refine sum_congr rfl fun i _ => ?_
  --> i : Fin n;  x✝ : i ∈ univ
  --> ⊢ w (x i) * Sl c φ x ^ 2 = Sl1 c φ i φ x * Sl1 c φ i (fun b x => φ b x * w x) x
  rw [sq,mul_left_comm]; unfold Sl Sl1; congr 1
  --> ⊢ ∑ σ ∈ PG c, sg σ * ∏ k, φ (σ k) (x k) = ∑ σ ∈ PG c, sg σ * (φ (σ i) (x i) * ∏ k, if k = i then 1 else φ (σ k) (x k))
  · exact sum_congr rfl fun σ _ => by rw [pone i]
  --> ⊢ w (x i) * ∑ σ ∈ PG c, sg σ * ∏ k, φ (σ k) (x k) = ∑ σ ∈ PG c, sg σ * ((fun b x => φ b x * w x) (σ i) (x i) * ∏ k, if k = i then 1 else φ (σ k) (x k))
  · rw [mul_sum]; /-> ⊢ ∑ i_1 ∈ PG c, w (x i) * (sg i_1 * ∏ k, φ (i_1 k) (x k)) = … -/ exact sum_congr rfl fun σ _ => by rw [pone i]; /-> σ : Perm (Fin n);  x✝ : σ ∈ PG c  ⊢ w (x i) * (sg σ * (φ (σ i) (x i) * …)) = sg σ * ((fun b x => φ b x * w x) (σ i) (x i) * ∏ k, if k = i then 1 else φ (σ k) (x k)) -/ ring
lemma ON.two {n : ℕ} {c : Fin (n+1) → Bool} {φ} (o : ON c φ) (m : ∀ i, Measurable (φ i)) (h1 : ∀ a b y, Integrable fun x => φ a x*φ b x*(1/‖x-y‖))
    {E : _ → _ → _ → _ → ℝ} (h2 : ∀ a b d e, HI (fun p : Space × Space => φ a p.1*φ b p.1*(φ d p.2*φ e p.2*(1/‖p.2-p.1‖))) (E a b d e)) :
    HI (fun x => (∑ i, ∑ j, 1/‖x j-x i‖)*Sl c φ x^2) (#(PG c)*∑ i, ∑ j, (E i i j j-if c i=c j then E i j j i else 0)) := by
  let W i j := E i i j j-if c i=c j then E i j j i else 0
  have H i j : HI (fun x => 1/‖x j-x i‖*Sl c φ x^2) (∑ σ ∈ PG c, W (σ i) (σ j)) := by
    by_cases ne : j=i
    --> ne : j = i
    · simp [ne,W,HI]
    --> ne : ¬j = i
    refine (HI.sum (PG c) fun σ hs => HI.sum (PG c) fun τ ht => (int2 i j ne (f := fun k x => φ (σ k) x*φ (τ k) x) (fun k => (m _).mul (m _)) (o.p hs ht) (h1 _ _) (h2 _ _ _ _)).mul (sg σ*sg τ)).cg (fun x => ?_) (sum_congr rfl fun σ hs => ?_)
    --> x : Fin (n + 1) → Space
    --> ⊢ 1 / ‖x j - x i‖ * Sl c φ x ^ 2 = ∑ i_1 ∈ PG c, ∑ i_2 ∈ PG c, sg i_1 * sg i_2 * (1 / ‖x j - x i‖ * ∏ k, φ (i_1 k) (x k) * φ (i_2 k) (x k))
    · rw [sq,Sl,sum_mul_sum]; simp only [mul_sum,prod_mul_distrib]; /-> ⊢ ∑ x_1 ∈ PG c, ∑ i_1 ∈ PG c, 1 / ‖x j - x i‖ * ((sg x_1 * ∏ k, φ (x_1 k) (x k)) * (sg i_1 * ∏ k, φ (i_1 k) (x k))) = ∑ x_1 ∈ PG c, ∑ x_2 ∈ PG c, sg x_1 * sg x_2 * (1 / ‖x j - x i‖ * ((∏ x_3, φ (x_1 x_3) (x x_3)) * ∏ x_3, φ (x_2 x_3) (x x_3))) -/ exact sum_congr rfl fun σ _ => sum_congr rfl fun τ _ => by ring
    --> σ : Perm (Fin (n + 1));  hs : σ ∈ PG c
    --> ⊢ W (σ i) (σ j) = ∑ i_1 ∈ PG c, sg σ * sg i_1 * (E (σ i) (i_1 i) (σ j) (i_1 j) * ∏ k, if k = i ∨ k = j then 1 else if σ k = i_1 k then 1 else 0)
    · have d : σ*swap i j ≠ σ := by simp [Ne.symm ne]
      rw [sum_congr rfl (g := fun τ => (if τ=σ then E (σ i) (σ i) (σ j) (σ j) else 0)-if τ=σ*swap i j then E (σ i) (σ j) (σ j) (σ i) else 0)]
      --> ⊢ W (σ i) (σ j) = ∑ τ ∈ PG c, ((if τ = σ then E (σ i) (σ i) (σ j) (σ j) else 0) - if τ = σ * swap i j then E (σ i) (σ j) (σ j) (σ i) else 0)
      · simp [W,hs,PGs c hs,(mPG c).1 hs]
      --> ⊢ ∀ x ∈ PG c, sg σ * sg x * (E (σ i) (x i) (σ j) (x j) * ∏ k, if k = i ∨ k = j then 1 else if σ k = x k then 1 else 0) = (if x = σ then E (σ i) (σ i) (σ j) (σ j) else 0) - if x = σ * swap i j then E (σ i) (σ j) (σ j) (σ i) else 0
      intro τ _
      --> τ : Perm (Fin (n + 1));  a✝ : τ ∈ PG c
      --> ⊢ sg σ * sg τ * (E (σ i) (τ i) (σ j) (τ j) * ∏ k, if k = i ∨ k = j then 1 else if σ k = τ k then 1 else 0) = (if τ = σ then E (σ i) (σ i) (σ j) (σ j) else 0) - if τ = σ * swap i j then E (σ i) (σ j) (σ j) (σ i) else 0
      by_cases a : τ=σ
      --> a : τ = σ
      · rw [a,if_neg d.symm]; /-> ⊢ sg σ * sg σ * (E (σ i) (σ i) (σ j) (σ j) * ∏ k, if k = i ∨ k = j then 1 else if σ k = σ k then 1 else 0) = (if σ = σ then E (σ i) (σ i) (σ j) (σ j) else 0) - 0 -/ simp [sg2]
      --> a : ¬τ = σ
      by_cases b : τ=σ*swap i j
      --> b : τ = σ * swap i j
      · rw [if_neg a,if_pos b,b,sgs _ (Ne.symm ne),prod_eq_one]
        --> ⊢ sg σ * -sg σ * (E (σ i) ((σ * swap i j) i) (σ j) ((σ * swap i j) j) * 1) = 0 - E (σ i) (σ j) (σ j) (σ i)
        · simp [sg2]
        --> ⊢ ∀ x ∈ univ, (if x = i ∨ x = j then 1 else if σ x = (σ * swap i j) x then 1 else 0) = 1
        · simp only [Perm.mul_apply]; intro k _; /-> k : Fin (n + 1);  a✝ : k ∈ univ  ⊢ (if k = i ∨ k = j then 1 else if σ k = σ ((swap i j) k) then 1 else 0) = 1 -/ by_cases p : k=i <;> by_cases q : k=j <;> simp [p,q,swap_apply_def]
      --> b : ¬τ = σ * swap i j
      obtain ⟨k,p⟩ := not_forall.1 (mt (peq2 i j) (not_or.2 ⟨a,b⟩))
      --> k : Fin (n + 1);  p : ¬(¬(k = i ∨ k = j) → σ k = τ k)
      rw [Classical.not_imp] at p
      --> p : ¬(k = i ∨ k = j) ∧ ¬σ k = τ k
      rw [prod_eq_zero (mem_univ k) (by rw [if_neg p.1,if_neg p.2])]; /-> ⊢ sg σ * sg τ * (E (σ i) (τ i) (σ j) (τ j) * 0) = … -/ simp [a,b]
  refine (HI.sum univ fun i _ => HI.sum univ fun j _ => H i j).cg (fun x => by simp only [sum_mul]) ?_
  --> ⊢ ↑(#(PG c)) * … = ∑ i, ∑ i_1, ∑ σ ∈ PG c, W (σ i) (σ i_1)
  simp only [sum_comm (t := PG c)]
  --> ⊢ … = ∑ y ∈ PG c, ∑ x, ∑ x_1, W (y x) (y x_1)
  have (σ : Perm (Fin (n+1))) : ∑ i, ∑ j, W (σ i) (σ j) = ∑ i, ∑ j, W i j := Fintype.sum_equiv σ _ _ fun i => Equiv.sum_comp σ _
  simp only [this,sum_const,nsmul_eq_mul]; /-> ⊢ ↑(#(PG c)) * ∑ i, ∑ j, (E i i j j - if c i = c j then E i j j i else 0) = ↑(#(PG c)) * ∑ i, ∑ j, W i j -/ rfl
end
abbrev MM := molecule 17 9 nuclei
abbrev kin (ψ : Cf → ℝ) := kinetic (fun _ => 1) ψ
lemma dil {u F : Cf → ℝ} (c : Continuous u) (s : HasCompactSupport u) (h : Integrable F) :
    ∃ I : ℝ → ℝ, Continuous I ∧ I 0 = u 0*(∫ x, F x) ∧ ∀ t : ℝ, HI (fun x => u (t•x)*F x) (I t) := by
  obtain ⟨C,b⟩ := c.bounded_above_of_compact_support s
  --> C : ℝ;  b : ∀ (x : Cf), ‖u x‖ ≤ C
  have i (t : ℝ) : Integrable fun x => u (t•x)*F x := h.bdd_mul (Continuous.aestronglyMeasurable (by fun_prop)) (.of_forall fun x => b _)
  refine ⟨_,?_,?_,fun t => HI.of (i t)⟩
  --> ⊢ Continuous fun t => ∫ (x : Cf), u (t • x) * F x
  · exact continuous_of_dominated (fun t => (i t).1) (fun t => .of_forall fun x => by rw [norm_mul]; exact mul_le_mul_of_nonneg_right (b _) (norm_nonneg _)) (h.norm.const_mul C) (.of_forall fun x => by fun_prop)
  --> ⊢ ∫ (x : Cf), u (0 • x) * F x = u 0 * ∫ (x : Cf), F x
  · simp [integral_const_mul]
lemma cutoff {ψ : Cf → ℝ} (sm : ContDiff ℝ (⊤:ℕ∞) ψ) (pa : Pauli 9 ψ) {N E U : ℝ} (hN : HI (fun x => ψ x^2) N) (N0 : 0<N) (hk : Integrable (kin ψ))
    (hE : HI (fun x => kin ψ x+MM.potential x*ψ x^2) E) (lt : E<U*N) : ∃ f, MM.IsState f ∧ MM.energy f ≤ U := by
  obtain ⟨χ,cs,cc,c0,cp⟩ : ∃ χ : Cf → ℝ, ContDiff ℝ (⊤:ℕ∞) χ ∧ HasCompactSupport χ ∧ χ 0=1 ∧ ∀ (σ : Equiv.Perm (Fin 17)) x, χ (x ∘ σ)=χ x := by
    let b : ContDiffBump (0:Space) := ⟨1,2,one_pos,one_lt_two⟩
    refine ⟨fun x => ∏ i, b (x i),contDiff_prod fun k _ => b.contDiff.comp (contDiff_apply ℝ _ k),?_,?_,fun σ x => Equiv.prod_comp σ fun i => b (x i)⟩
    --> ⊢ HasCompactSupport fun x => ∏ i, ↑b (x i)
    · refine .intro (isCompact_univ_pi fun _ => b.hasCompactSupport) fun x h => ?_
      --> x : Cf;  h : x ∉ Set.univ.pi fun x => tsupport ↑b  ⊢ ∏ i, ↑b (x i) = 0
      obtain ⟨i,h⟩ := not_forall.1 (mt Set.mem_univ_pi.2 h)
      --> i : Fin 17;  h : x i ∉ tsupport ↑b
      exact prod_eq_zero (mem_univ i) (image_eq_zero_of_notMem_tsupport h)
    --> ⊢ (fun x => ∏ i, ↑b (x i)) 0 = 1
    · exact prod_eq_one fun _ _ => b.one_of_mem_closedBall (by simp [b])
  let v (i : Fin 17) (k : Fin 3) : Cf := Pi.single i (EuclideanSpace.single k 1)
  have c1 := cs.continuous
  --> c1 : Continuous χ
  have c2 := cs.continuous_fderiv (by simp)
  --> c2 : Continuous (fderiv ℝ χ)
  have p1 := sm.continuous
  --> p1 : Continuous ψ
  have p2 := sm.continuous_fderiv (by simp)
  --> p2 : Continuous (fderiv ℝ ψ)
  have ii i k : Integrable fun x => ψ x*fderiv ℝ ψ x (v i k) := by
    refine (hN.1.add hk).mono' (Continuous.aestronglyMeasurable (by fun_prop)) (.of_forall fun x => ?_)
    --> x : Cf  ⊢ ‖ψ x * (fderiv ℝ ψ x) (v i k)‖ ≤ ((fun x => ψ x ^ 2) + kin ψ) x
    have : fderiv ℝ ψ x (v i k)^2/(2*1) ≤ kin ψ x := by
      rw [kin,kinetic,← Fintype.sum_prod_type']
      --> ⊢ … ≤ ∑ x_1, (fderiv ℝ ψ x) (Pi.single x_1.1 (EuclideanSpace.single x_1.2 1)) ^ 2 / (2 * 1)
      exact single_le_sum (f := fun p : Fin 17 × Fin 3 => fderiv ℝ ψ x (v p.1 p.2)^2/(2*1)) (fun _ _ => by positivity) (mem_univ (i,k))
    rw [norm_eq_abs,abs_le,Pi.add_apply]
    --> ⊢ -(ψ x ^ 2 + kin ψ x) ≤ ψ x * (fderiv ℝ ψ x) (v i k) ∧ ψ x * (fderiv ℝ ψ x) (v i k) ≤ ψ x ^ 2 + kin ψ x
    constructor <;> nlinarith [sq_nonneg (ψ x+fderiv ℝ ψ x (v i k)),sq_nonneg (ψ x-fderiv ℝ ψ x (v i k)),sq_nonneg (ψ x)]
  obtain ⟨A,Ac,A0,hA⟩ := dil (u := fun x => χ x*χ x) (by fun_prop) cc.mul_left hN.1
  --> A : ℝ → ℝ;  Ac : Continuous A;  A0 : A 0 = χ 0 * χ 0 * ∫ (x : Cf), ψ x ^ 2
  --> hA : ∀ (t : ℝ), HI (fun x => χ (t • x) * χ (t • x) * ψ x ^ 2) (A t)
  obtain ⟨B,Bc,B0,hB⟩ := dil (u := fun x => χ x*χ x) (by fun_prop) cc.mul_left hE.1
  --> B : ℝ → ℝ;  Bc : Continuous B;  B0 : B 0 = χ 0 * χ 0 * ∫ (x : Cf), kin ψ x + MM.potential x * ψ x ^ 2
  --> hB : ∀ (t : ℝ), HI (fun x => χ (t • x) * χ (t • x) * (kin ψ x + MM.potential x * ψ x ^ 2)) (B t)
  choose C Cc _ hC using fun i k => dil (u := fun x => χ x*fderiv ℝ χ x (v i k)) (by fun_prop) cc.mul_right (ii i k)
  --> C : Fin 17 → Fin 3 → ℝ → ℝ;  Cc : ∀ (i : Fin 17) (k : Fin 3), Continuous (C i k)
  --> h✝ : ∀ (i : Fin 17) (k : Fin 3), C i k 0 = χ 0 * (fderiv ℝ χ 0) (v i k) * ∫ (x : Cf), ψ x * (fderiv ℝ ψ x) (v i k)
  --> hC : ∀ (i : Fin 17) (k : Fin 3) (t : ℝ), HI (fun x => χ (t • x) * (fderiv ℝ χ (t • x)) (v i k) * (ψ x * (fderiv ℝ ψ x) (v i k))) (C i k t)
  choose D Dc _ hD using fun i k => dil (u := fun x => fderiv ℝ χ x (v i k)*fderiv ℝ χ x (v i k)) (by fun_prop) (cc.fderiv_apply ℝ _).mul_right hN.1
  --> D : Fin 17 → Fin 3 → ℝ → ℝ;  Dc : ∀ (i : Fin 17) (k : Fin 3), Continuous (D i k)
  --> h✝ : ∀ (i : Fin 17) (k : Fin 3), D i k 0 = (fderiv ℝ χ 0) (v i k) * (fderiv ℝ χ 0) (v i k) * ∫ (x : Cf), ψ x ^ 2
  --> hD : ∀ (i : Fin 17) (k : Fin 3) (t : ℝ), HI (fun x => (fderiv ℝ χ (t • x)) (v i k) * (fderiv ℝ χ (t • x)) (v i k) * ψ x ^ 2) (D i k t)
  simp only [c0,one_mul,hN.2,hE.2] at A0 B0
  --> A0 : A 0 = N;  B0 : B 0 = E
  let Q t := B t+∑ i, ∑ k, (t*C i k t+t^2/2*D i k t)
  have op : IsOpen {t | 0<A t ∧ Q t<U*A t} := (isOpen_lt continuous_const Ac).and (isOpen_lt (by unfold Q; fun_prop) (by fun_prop))
  obtain ⟨t,t0,a,q⟩ := Filter.Eventually.exists_gt (p := fun t => 0<A t ∧ Q t<U*A t) (op.mem_nhds (x := 0) (by simp [Q,A0,B0,N0,lt]))
  --> t : ℝ;  t0 : 0 < t;  a : 0 < A t;  q : Q t < U * A t
  obtain ⟨r,hr⟩ : ∃ r : ℝ, r^2=(A t)⁻¹ := ⟨_,sq_sqrt (by positivity)⟩
  refine ⟨fun x => r*(χ (t•x)*ψ x),⟨by fun_prop,((cc.comp_smul t0.ne').mul_right).mul_left,fun i j h k x => ?_,(((hA t).mul (r^2)).cg (fun x => by ring) (by rw [hr]; field_simp)).2⟩,?_⟩
  --> i j : Fin 17;  h : i ≠ j;  k : ↑i < 9 ↔ ↑j < 9;  x : Fin 17 → Space
  --> ⊢ (fun x => r * (χ (t • x) * ψ x)) (x ∘ ⇑(Equiv.swap i j)) = -(fun x => r * (χ (t • x) * ψ x)) x
  · have : χ (t•(x ∘ Equiv.swap i j))=χ (t•x) := cp (Equiv.swap i j) (t•x)
    simp only [this,pa i j h k x]; /-> ⊢ r * (χ (t • x) * -ψ x) = -(r * (χ (t • x) * ψ x)) -/ ring
  --> ⊢ (MM.energy fun x => r * (χ (t • x) * ψ x)) ≤ U
  have d x w : fderiv ℝ (fun x => r*(χ (t•x)*ψ x)) x w = r*(χ (t•x)*fderiv ℝ ψ x w+t*fderiv ℝ χ (t•x) w*ψ x) := by
    have h : HasFDerivAt (fun x => r*(χ (t•x)*ψ x)) _ x := (((cs.differentiable (by simp) (t•x)).hasFDerivAt.comp x ((hasFDerivAt_id (𝕜 := ℝ) x).const_smul t)).mul (sm.differentiable (by simp) x).hasFDerivAt).const_mul r
    --> h : HasFDerivAt (fun x => r * (χ (t • x) * ψ x)) (r • ((χ ∘ HSMul.hSMul t) x • fderiv ℝ ψ x + ψ x • fderiv ℝ χ (t • x) ∘SL (t • ContinuousLinearMap.id ℝ Cf))) x
    rw [h.fderiv]; simp; /-> ⊢ r * (χ (t • x) * (fderiv ℝ ψ x) w) + r * (ψ x * (t * (fderiv ℝ χ (t • x)) w)) = … -/ ring
  refine le_trans (le_of_eq (((( hB t).add (HI.sum univ fun i _ => HI.sum univ fun k _ => ((hC i k t).mul t).add ((hD i k t).mul (t^2/2)))).mul (r^2)).cg (fun x => ?_) rfl).2) ?_
  --> x : Cf
  --> ⊢ kinetic MM.mass (fun x => r * (χ (t • x) * ψ x)) x + MM.potential x * (fun x => r * (χ (t • x) * ψ x)) x ^ 2 = r ^ 2 * (χ (t • x) * χ (t • x) * (kin ψ x + MM.potential x * ψ x ^ 2) + ∑ i, ∑ i_1, (t * (χ (t • x) * (fderiv ℝ χ (t • x)) (v i i_1) * (ψ x * (fderiv ℝ ψ x) (v i i_1))) + t ^ 2 / 2 * ((fderiv ℝ χ (t • x)) (v i i_1) * (fderiv ℝ χ (t • x)) (v i i_1) * ψ x ^ 2)))
  · have : kinetic MM.mass (fun x => r*(χ (t•x)*ψ x)) x = r^2*(χ (t•x)^2*kin ψ x+∑ i, ∑ k, (t*(χ (t•x)*fderiv ℝ χ (t•x) (v i k)*(ψ x*fderiv ℝ ψ x (v i k)))+t^2/2*(fderiv ℝ χ (t•x) (v i k)*fderiv ℝ χ (t•x) (v i k)*ψ x^2))) := by
      simp only [kin,kinetic,d,mul_sum,← sum_add_distrib,MM,molecule,v]
      exact sum_congr rfl fun i _ => sum_congr rfl fun k _ => by ring
    rw [this]; /-> ⊢ r ^ 2 * (χ (t • x) ^ 2 * kin ψ x + ∑ i, ∑ k, (t * (χ (t • x) * (fderiv ℝ χ (t • x)) (v i k) * (ψ x * (fderiv ℝ ψ x) (v i k))) + t ^ 2 / 2 * ((fderiv ℝ χ (t • x)) (v i k) * (fderiv ℝ χ (t • x)) (v i k) * ψ x ^ 2))) + … = … -/ ring
  --> ⊢ r ^ 2 * (B t + ∑ i, ∑ i_1, (t * C i i_1 t + t ^ 2 / 2 * D i i_1 t)) ≤ U
  · rw [hr,inv_mul_le_iff₀ a,mul_comm]; /-> ⊢ B t + ∑ i, ∑ i_1, (t * C i i_1 t + t ^ 2 / 2 * D i i_1 t) ≤ U * A t -/ exact q.le

def bc (a : ℕ) : Space := !₂[bx a 0,bx a 1,bx a 2]
def bf (a : ℕ) := GG (bs a) (bc a)
def pp (a b : ℕ) : Space := !₂[pc a b 0,pc a b 1,pc a b 2]
lemma dde (a b) : ‖bc a-bc b‖^2=dd a b := by rw [nsq]; /-> ⊢ (bc a - bc b).ofLp 0 ^ 2 + (bc a - bc b).ofLp 1 ^ 2 + (bc a - bc b).ofLp 2 ^ 2 = dd a b -/ simp [dd,bc,sum_range_succ]
lemma ove (a b) : gk (bs a+bs b) (‖bc a-bc b‖^2)=ov a b := by rw [dde]; /-> ⊢ gk (bs a + bs b) (dd a b) = ov a b -/ rfl
lemma ovs (a b) : ov a b=ov b a := by rw [← ove,← ove,add_comm,norm_sub_rev]
def bil (M : ℕ → ℕ → ℝ) (u v : ℕ → ℝ) := ∑ a ∈ range nb, ∑ b ∈ range nb, u a*v b*M a b
lemma bils (u v) : bil ov u v=bil ov v u := by
  rw [bil,sum_comm]; /-> ⊢ ∑ y ∈ range nb, ∑ x ∈ range nb, u x * v y * ov x y = bil ov v u -/ exact sum_congr rfl fun a _ => sum_congr rfl fun b _ => by rw [ovs]; /-> a : ℕ;  x✝¹ : a ∈ range nb;  b : ℕ;  x✝ : b ∈ range nb  ⊢ u b * v a * ov a b = v a * u b * ov a b -/ ring
lemma gso (h : ∀ i<9, 0<nm i i ∧ 0<nm 9 i) (t) (ht : t≤9) : ∀ i j, j<t → j < i → bil ov (gs t i) (gs t j)=0 := by
  induction t with
  --> ht : 0 ≤ 9  ⊢ ∀ (i j : ℕ), j < 0 → j < i → bil ov (gs 0 i) (gs 0 j) = 0
  | zero => simp
  | succ t ih =>
    --> ih : t ≤ 9 → ∀ (i j : ℕ), j < t → j < i → bil ov (gs t i) (gs t j) = 0;  ht : t + 1 ≤ 9
    --> ⊢ ∀ (i j : ℕ), j < t + 1 → j < i → bil ov (gs (t + 1) i) (gs (t + 1) j) = 0
    have ih := ih (by omega)
    --> ih : ∀ (i j : ℕ), j < t → j < i → bil ov (gs t i) (gs t j) = 0
    have e i (h : i<t+1) : gs (t+1) i=gs t i := by ext c; rw [gs,if_neg (by omega),if_pos h]; /-> c : ℕ  ⊢ gs (t + 1 - 1) i c = gs t i c -/ rfl
    intro i j a b
    --> i j : ℕ;  a : j < t + 1;  b : j < i
    rw [e j a]
    --> ⊢ bil ov (gs (t + 1) i) (gs t j) = 0
    by_cases k : i<t+1
    --> k : i < t + 1
    · rw [e i k]; /-> ⊢ bil ov (gs t i) (gs t j) = 0 -/ exact ih i j (by omega) b
    --> k : ¬i < t + 1
    have f : gs (t+1) i = fun c => gs t i c-bil ov (gs t i) (gs t t)/bil ov (gs t t) (gs t t)*gs t t c := by ext c; rw [gs,if_neg (by omega),if_neg k]; /-> c : ℕ  ⊢ gs (t + 1 - 1) i c - ((∑ a ∈ range nb, ∑ b ∈ range nb, gs (t + 1 - 1) i a * gs (t + 1 - 1) (t + 1 - 1) b * ov a b) / ∑ a ∈ range nb, ∑ b ∈ range nb, gs (t + 1 - 1) (t + 1 - 1) a * gs (t + 1 - 1) (t + 1 - 1) b * ov a b) * gs (t + 1 - 1) (t + 1 - 1) c = … -/ rfl
    have l (u v w : ℕ → ℝ) (r : ℝ) : bil ov (fun c => u c-r*v c) w=bil ov u w-r*bil ov v w := by simp only [bil,sub_mul,sum_sub_distrib,mul_sum,mul_assoc]
    rw [f,l]
    --> ⊢ bil ov (gs t i) (gs t j) - bil ov (gs t i) (gs t t) / bil ov (gs t t) (gs t t) * bil ov (gs t t) (gs t j) = 0
    by_cases q : j=t
    --> q : j = t
    · have : 0<bil ov (gs t t) (gs t t) := (h t (by omega)).1
      rw [q]; field_simp; /-> ⊢ bil ov (gs t i) (gs t t) * (1 - 1) = 0 -/ ring
    --> q : ¬j = t
    · rw [ih i j (by omega) b,ih t j (by omega) (by omega)]; /-> ⊢ 0 - bil ov (gs t i) (gs t t) / bil ov (gs t t) (gs t t) * 0 = 0 -/ simp
lemma orbo (h : ∀ i<9, 0<nm i i ∧ 0<nm 9 i) {i j} (hi : i<9) (hj : j<9) : bil ov (orb i) (orb j)=if i=j then 1 else 0 := by
  have : bil ov (orb i) (orb j)=bil ov (gs 9 i) (gs 9 j)/(√(nm 9 i)*√(nm 9 j)) := by
    simp only [bil,orb,sum_div]; /-> ⊢ ∑ a ∈ range nb, ∑ b ∈ range nb, gs 9 i a / √(nm 9 i) * (gs 9 j b / √(nm 9 j)) * ov a b = ∑ x ∈ range nb, ∑ i_1 ∈ range nb, gs 9 i x * gs 9 j i_1 * ov x i_1 / (√(nm 9 i) * √(nm 9 j)) -/ exact sum_congr rfl fun a _ => sum_congr rfl fun b _ => by ring
  rw [this]
  --> ⊢ bil ov (gs 9 i) (gs 9 j) / (√(nm 9 i) * √(nm 9 j)) = if i = j then 1 else 0
  rcases lt_trichotomy i j with k|rfl|k
  --> k : i < j
  · rw [bils,gso h 9 le_rfl j i hi k]; /-> ⊢ 0 / (√(nm 9 i) * √(nm 9 j)) = if i = j then 1 else 0 -/ simp [k.ne]
  --> hj : i < 9;  this : bil ov (orb i) (orb i) = bil ov (gs 9 i) (gs 9 i) / (√(nm 9 i) * √(nm 9 i))
  --> ⊢ bil ov (gs 9 i) (gs 9 i) / (√(nm 9 i) * √(nm 9 i)) = if i = i then 1 else 0
  · rw [mul_self_sqrt (h i hi).2.le,if_pos rfl]; /-> ⊢ bil ov (gs 9 i) (gs 9 i) / nm 9 i = 1 -/ exact div_self (h i hi).2.ne'
  --> k : j < i
  · rw [gso h 9 le_rfl i j hj k]; simp [k.ne']
def mo (i : ℕ) (x : Space) := ∑ a ∈ range nb, orb i a*bf a x
lemma mosm (i) : ContDiff ℝ (⊤:ℕ∞) (mo i) := ContDiff.sum fun a _ => contDiff_const.mul (Gsm _ _)
lemma mob {X : Type} [MeasureSpace X] (p : X → Space) (w : X → ℝ) {M : ℕ → ℕ → ℝ} (h : ∀ a<nb, ∀ b<nb, HI (fun x => bf a (p x)*bf b (p x)*w x) (M a b)) (i j) : HI (fun x => mo i (p x)*mo j (p x)*w x) (bil M (orb i) (orb j)) := by
  refine (HI.sum _ fun a ha => HI.sum _ fun b hb => (h a (mem_range.1 ha) b (mem_range.1 hb)).mul (orb i a*orb j b)).cg (fun x => ?_) rfl
  --> x : X
  --> ⊢ mo i (p x) * mo j (p x) * w x = ∑ i_1 ∈ range nb, ∑ i_2 ∈ range nb, orb i i_1 * orb j i_2 * (bf i_1 (p x) * bf i_2 (p x) * w x)
  rw [mo,mo,sum_mul_sum]; simp only [sum_mul]; /-> ⊢ ∑ x_1 ∈ range nb, ∑ i_1 ∈ range nb, orb i x_1 * bf x_1 (p x) * (orb j i_1 * bf i_1 (p x)) * w x = … -/ exact sum_congr rfl fun a _ => sum_congr rfl fun b _ => by ring
def spn (i : Fin 17) : Bool := i.val<9
lemma s17 (f : Bool → ℕ → ℝ) : ∑ i : Fin 17, f (spn i) (i.val%9) = ∑ i ∈ range 9, f true i+∑ i ∈ range 8, f false i := by
  refine (sum_range (n := 17) fun i => f (decide (i<9)) (i%9)).symm.trans ?_
  --> ⊢ ∑ i ∈ range 17, f (decide (i < 9)) (i % 9) = ∑ i ∈ range 9, f true i + ∑ i ∈ range 8, f false i
  simp [sum_range_succ,add_assoc]
lemma tr1 (M) : ∑ i : Fin 17, bil M (orb (i.val%9)) (orb (i.val%9)) = ∑ a ∈ range nb, ∑ b ∈ range nb, (dm 9 a b+dm 8 a b)*M a b := by
  simp only [bil,sum_comm (s := (univ : Finset (Fin 17))),← sum_mul]
  --> ⊢ ∑ x ∈ range nb, ∑ x_1 ∈ range nb, (∑ i, orb (↑i % 9) x * orb (↑i % 9) x_1) * M x x_1 = …
  exact sum_congr rfl fun a _ => sum_congr rfl fun b _ => by rw [s17 fun _ i => orb i a*orb i b]; /-> a : ℕ;  x✝¹ : a ∈ range nb;  b : ℕ;  x✝ : b ∈ range nb  ⊢ (∑ i ∈ range 9, orb i a * orb i b + ∑ i ∈ range 8, orb i a * orb i b) * M a b = (dm 9 a b + dm 8 a b) * M a b -/ rfl
def E4 (i j k l : Fin 17) := bil (fun a b => bil (eri a b) (orb (k.val%9)) (orb (l.val%9))) (orb (i.val%9)) (orb (j.val%9))
lemma tr2 : ∑ i, ∑ j, (E4 i i j j-if spn i=spn j then E4 i j j i else 0) = two := by
  have w a b : pw a b=pw b a := by unfold pw; /-> ⊢ bs a * bs b / (bs a + bs b) = bs b * bs a / (bs b + bs a) -/ ring
  have p a b k : pc a b k=pc b a k := by unfold pc; /-> ⊢ (bs b * bx a k + bs a * bx b k) / (bs a + bs b) = (bs a * bx b k + bs b * bx a k) / (bs b + bs a) -/ ring
  have e a b c d : eri (min a b) (max a b) (min c d) (max c d)=eri a b c d := by
    rcases le_total a b with h|h <;> rcases le_total c d with k|k <;> simp only [min_eq_left,min_eq_right,max_eq_left,max_eq_right,h,k,eri,ovs b a,ovs d c,w b a,w d c,p b a,p d c]
  have q i j : (if spn i=spn j then E4 i j j i else 0) = (if spn i=spn j then 1 else 0)*E4 i j j i := by simp
  simp only [q,two,min_le_max,and_self,if_true,e]
  --> ⊢ ∑ x, ∑ x_1, (E4 x x x_1 x_1 - (if spn x = spn x_1 then 1 else 0) * E4 x x_1 x_1 x) = ∑ x ∈ range nb, ∑ x_1 ∈ range nb, ∑ x_2 ∈ range nb, ∑ x_3 ∈ range nb, ((dm 9 x x_1 + dm 8 x x_1) * (dm 9 x_2 x_3 + dm 8 x_2 x_3) - dm 9 x x_3 * dm 9 x_2 x_1 - dm 8 x x_3 * dm 8 x_2 x_1) * eri x x_1 x_2 x_3
  simp only [E4,bil,mul_sum,← sum_sub_distrib,sum_comm (s := (univ : Finset (Fin 17))) (t := range nb)]
  --> ⊢ ∑ x ∈ range nb, ∑ x_1 ∈ range nb, ∑ x_2 ∈ range nb, ∑ y ∈ range nb, ∑ x_3, ∑ x_4, (orb (↑x_3 % 9) x * orb (↑x_3 % 9) x_1 * (orb (↑x_4 % 9) x_2 * orb (↑x_4 % 9) y * eri x x_1 x_2 y) - (if spn x_3 = spn x_4 then 1 else 0) * (orb (↑x_3 % 9) x * orb (↑x_4 % 9) x_1 * (orb (↑x_4 % 9) x_2 * orb (↑x_3 % 9) y * eri x x_1 x_2 y))) = …
  refine sum_congr rfl fun a _ => sum_congr rfl fun b _ => sum_congr rfl fun c _ => sum_congr rfl fun d _ => ?_
  --> a : ℕ;  x✝³ : a ∈ range nb;  b : ℕ;  x✝² : b ∈ range nb;  c : ℕ;  x✝¹ : c ∈ range nb;  d : ℕ
  --> x✝ : d ∈ range nb
  --> ⊢ ∑ x, ∑ x_1, (orb (↑x % 9) a * orb (↑x % 9) b * (orb (↑x_1 % 9) c * orb (↑x_1 % 9) d * eri a b c d) - (if spn x = spn x_1 then 1 else 0) * (orb (↑x % 9) a * orb (↑x_1 % 9) b * (orb (↑x_1 % 9) c * orb (↑x % 9) d * eri a b c d))) = ((dm 9 a b + dm 8 a b) * (dm 9 c d + dm 8 c d) - dm 9 a d * dm 9 c b - dm 8 a d * dm 8 c b) * eri a b c d
  let F (s : Bool) (i : ℕ) (t : Bool) (j : ℕ) := orb i a*orb i b*(orb j c*orb j d*eri a b c d)-(if s=t then 1 else 0)*(orb i a*orb j b*(orb j c*orb i d*eri a b c d))
  refine (s17 fun s i => ∑ j : Fin 17, F s i (spn j) (j.val%9)).trans ?_
  --> ⊢ ∑ i ∈ range 9, ∑ j, F true i (spn j) (↑j % 9) + ∑ i ∈ range 8, ∑ j, F false i (spn j) (↑j % 9) = …
  simp only [s17 (F _ _)]
  --> ⊢ ∑ x ∈ range 9, (∑ i ∈ range 9, F true x true i + ∑ i ∈ range 8, F true x false i) + ∑ x ∈ range 8, (∑ i ∈ range 9, F false x true i + ∑ i ∈ range 8, F false x false i) = …
  simp only [F,dm,sum_range_succ,sum_range_zero,if_true,Bool.true_eq_false,Bool.false_eq_true,if_false]; ring
lemma upper (F : Facts) : ∃ f, MM.IsState f ∧ MM.energy f ≤ -129.9143+nuclearRepulsion nuclei := by
  obtain ⟨s,hn,hE,-⟩ := F
  --> s : ∀ a < nb, 0 < bs a;  hn : ∀ i < 9, 0 < nm i i ∧ 0 < nm 9 i
  --> hE : ∑ a ∈ range nb, ∑ b ∈ range nb, (dm 9 a b + dm 8 a b) * h1 a b + two / 2 - ∑ n ∈ range 4, ch0 n * ∑ a ∈ range nb, ∑ b ∈ range nb, (dm 9 a b + dm 8 a b) * v1 n a b ≤ -129.9144
  have w {a b} (ha : a<nb) (hb : b<nb) : 0<pw a b := div_pos (mul_pos (s a ha) (s b hb)) (add_pos (s a ha) (s b hb))
  have m {a b} (ha : a<nb) (hb : b<nb) x : bf a x*bf b x=ov a b*GG (pw a b) (pp a b) x := by
    rw [bf,bf,Gmul (s a ha) (s b hb),ove]; congr 2
    --> ⊢ mid (bs a) (bs b) (bc a) (bc b) = pp a b
    ext k; /-> k : Fin 3  ⊢ (mid (bs a) (bs b) (bc a) (bc b)).ofLp k = (pp a b).ofLp k -/ fin_cases k <;> simp [mid,pp,pc,bc] <;> ring
  have O := mob (fun x => x) (fun _ => 1) (M := ov) fun a ha b hb => (Gov (s a ha) (s b hb) (bc a) (bc b)).cg (fun x => mul_one _) (ove a b).symm
  --> O : ∀ (i j : ℕ), HI (fun x => mo i x * mo j x * 1) (bil ov (orb i) (orb j))
  have V y := mob (fun x => x) (fun x => 1/‖x-y‖) fun a ha b hb => ((Gnuc (w ha hb) (pp a b) y).mul (ov a b)).cg (fun x => by rw [m ha hb,mul_assoc]) rfl
  --> V : ∀ (y : Space) (i j : ℕ), HI (fun x => mo i x * mo j x * (1 / ‖x - y‖)) (bil (fun a b => ov a b * ker (pw a b) (‖pp a b - y‖ ^ 2)) (orb i) (orb j))
  let φ (i : Fin 17) := mo (i.val%9)
  have sm i : ContDiff ℝ (⊤:ℕ∞) (φ i) := mosm _
  have o : ON spn φ := fun i j h => (O (i.val%9) (j.val%9)).cg (fun x => (mul_one _).symm) (by
    --> i j : Fin 17;  h : spn i = spn j  ⊢ (if i = j then 1 else 0) = bil ov (orb (↑i % 9)) (orb (↑j % 9))
    rw [orbo hn (by omega) (by omega)]; simp only [spn,decide_eq_decide] at h
    --> h : ↑i < 9 ↔ ↑j < 9  ⊢ (if i = j then 1 else 0) = if ↑i % 9 = ↑j % 9 then 1 else 0
    exact if_congr (by omega) rfl rfl)
  have W := o.two (fun i => (sm i).continuous.measurable) (fun a b y => (V y _ _).1) (E := E4) fun i j k l => by
    --> i j k l : Fin (16 + 1)
    --> ⊢ HI (fun p => φ i p.1 * φ j p.1 * (φ k p.2 * φ l p.2 * (1 / ‖p.2 - p.1‖))) (E4 i j k l)
    refine mob Prod.fst _ (fun a ha b hb => ?_) _ _
    --> a : ℕ;  ha : a < nb;  b : ℕ;  hb : b < nb
    --> ⊢ HI (fun x => bf a x.1 * bf b x.1 * (φ k x.2 * φ l x.2 * (1 / ‖x.2 - x.1‖))) (bil (eri a b) (orb (↑k % 9)) (orb (↑l % 9)))
    refine (mob Prod.snd (fun p : Space × Space => bf a p.1*bf b p.1*(1/‖p.2-p.1‖)) (M := eri a b) (fun c hc d hd => ?_) (k.val%9) (l.val%9)).cg (fun x => by simp only [φ]; ring) rfl
    --> c : ℕ;  hc : c < nb;  d : ℕ;  hd : d < nb
    --> ⊢ HI (fun x => bf c x.2 * bf d x.2 * (bf a x.1 * bf b x.1 * (1 / ‖x.2 - x.1‖))) (eri a b c d)
    refine ((Geri (w ha hb) (w hc hd) (pp a b) (pp c d)).mul (ov a b*ov c d)).cg (fun x => by rw [m ha hb,m hc hd]; ring) ?_
    --> ⊢ eri a b c d = ov a b * ov c d * ker (pw a b + pw c d) (‖pp a b - pp c d‖ ^ 2)
    rw [nsq]; /-> ⊢ eri a b c d = ov a b * ov c d * ker (pw a b + pw c d) ((pp a b - pp c d).ofLp 0 ^ 2 + (pp a b - pp c d).ofLp 1 ^ 2 + (pp a b - pp c d).ofLp 2 ^ 2) -/ simp [eri,pp,sum_range_succ]
  --> W : HI (fun x => (∑ i, ∑ j, 1 / ‖x j - x i‖) * Sl spn φ x ^ 2) (↑(#(PG spn)) * ∑ i, ∑ j, (E4 i i j j - if spn i = spn j then E4 i j j i else 0))
  rw [tr2] at W
  --> W : HI (fun x => (∑ i, ∑ j, 1 / ‖x j - x i‖) * Sl spn φ x ^ 2) (↑(#(PG spn)) * two)
  have N : HI (fun x => Sl spn φ x^2) #(PG spn) := by
    refine ((o.pot (fun _ => 1) fun a b => (O _ _).1).mul (1/17)).cg (fun x => by simp) ?_
    --> ⊢ ↑(#(PG spn)) = 1 / 17 * (↑(#(PG spn)) * ∑ i, ∫ (x : Space), φ i x * φ i x * 1)
    simp only [mul_one,fun i => (o i i rfl).2]; simp; /-> ⊢ ↑(#(PG spn)) = 17⁻¹ * (↑(#(PG spn)) * 17) -/ ring
  have P n : HI (fun x => Vn n x*Sl spn φ x^2) (#(PG spn)*∑ a ∈ range nb, ∑ b ∈ range nb, (dm 9 a b+dm 8 a b)*v1 n a b) := by
    refine (o.pot (fun x => 1/‖x-ax (pos n)‖) fun a b => (V _ _ _).1).cg (fun x => rfl) ?_
    --> ⊢ ↑(#(PG spn)) * … = ↑(#(PG spn)) * ∑ i, ∫ (x : Space), φ i x * φ i x * (1 / ‖x - ax (pos n)‖)
    simp only [φ,fun y i j => (V y i j).2,tr1,nsq]; /-> ⊢ … = ↑(#(PG spn)) * ∑ a ∈ range nb, ∑ b ∈ range nb, (dm 9 a b + dm 8 a b) * (ov a b * ker (pw a b) ((pp a b - ax (pos n)).ofLp 0 ^ 2 + (pp a b - ax (pos n)).ofLp 1 ^ 2 + (pp a b - ax (pos n)).ofLp 2 ^ 2)) -/ simp [v1,pp,ax]
  have d i x k : fderiv ℝ (mo i) x (ee k)=∑ a ∈ range nb, orb i a*fderiv ℝ (bf a) x (ee k) := by
    have H : HasFDerivAt (mo i) _ x := HasFDerivAt.fun_sum (u := range nb) fun a _ => ((Gsm (bs a) (bc a)).differentiable (by simp) x).hasFDerivAt.const_mul (orb i a)
    --> H : HasFDerivAt (mo i) (∑ i_1 ∈ range nb, orb i i_1 • fderiv ℝ (GG (bs i_1) (bc i_1)) x) x
    rw [H.fderiv]; /-> ⊢ (∑ i_1 ∈ range nb, orb i i_1 • fderiv ℝ (GG (bs i_1) (bc i_1)) x) (ee k) = … -/ simp [bf]
  have K i : HI (fun x => ∑ k, 1/2*(fderiv ℝ (mo i) x (ee k)*fderiv ℝ (mo i) x (ee k))) (bil h1 (orb i) (orb i)) := by
    refine (HI.sum _ fun a ha => HI.sum _ fun b hb => (Gkin (s a (mem_range.1 ha)) (s b (mem_range.1 hb)) (bc a) (bc b)).mul (orb i a*orb i b)).cg (fun x => ?_) (by simp only [ove]; simp only [dde]; /-> ⊢ bil h1 (orb i) (orb i) = ∑ x ∈ range nb, ∑ x_1 ∈ range nb, orb i x * orb i x_1 * (ov x x_1 * (3 / (bs x + bs x_1) - 2 * dd x x_1 / (bs x + bs x_1) ^ 2)) -/ rfl)
    --> x : Space
    --> ⊢ … = ∑ i_1 ∈ range nb, ∑ i_2 ∈ range nb, orb i i_1 * orb i i_2 * ∑ k, (fderiv ℝ (GG (bs i_1) (bc i_1)) x) (ee k) * (fderiv ℝ (GG (bs i_2) (bc i_2)) x) (ee k) / 2
    simp only [d,sum_mul_sum]; simp only [mul_sum,sum_comm (s := (univ : Finset (Fin 3))),bf]
    --> ⊢ ∑ x_1 ∈ range nb, ∑ y ∈ range nb, ∑ x_2, 1 / 2 * (orb i x_1 * (fderiv ℝ (GG (bs x_1) (bc x_1)) x) (ee x_2) * (orb i y * (fderiv ℝ (GG (bs y) (bc y)) x) (ee x_2))) = ∑ x_1 ∈ range nb, ∑ x_2 ∈ range nb, ∑ i_1, orb i x_1 * orb i x_2 * ((fderiv ℝ (GG (bs x_1) (bc x_1)) x) (ee i_1) * (fderiv ℝ (GG (bs x_2) (bc x_2)) x) (ee i_1) / 2)
    exact sum_congr rfl fun a _ => sum_congr rfl fun b _ => sum_congr rfl fun c _ => by ring
  have L i k : MemLp (fun x => fderiv ℝ (mo i) x (ee k)) 2 := by
    have := (mosm i).continuous_fderiv (by simp)
    --> this : Continuous (fderiv ℝ (mo i))
    rw [memLp_two_iff_integrable_sq (Continuous.aestronglyMeasurable (by fun_prop))]
    --> ⊢ Integrable (fun x => (fderiv ℝ (mo i) x) (ee k) ^ 2) volume
    refine ((K i).1.const_mul 2).mono' (Continuous.aestronglyMeasurable (by fun_prop)) (.of_forall fun x => ?_)
    --> x : Space
    --> ⊢ ‖(fderiv ℝ (mo i) x) (ee k) ^ 2‖ ≤ 2 * ∑ k, 1 / 2 * ((fderiv ℝ (mo i) x) (ee k) * (fderiv ℝ (mo i) x) (ee k))
    have := single_le_sum (fun k _ => mul_self_nonneg (fderiv ℝ (mo i) x (ee k))) (mem_univ k)
    --> this : (fderiv ℝ (mo i) x) (ee k) * (fderiv ℝ (mo i) x) (ee k) ≤ ∑ x_1, (fderiv ℝ (mo i) x) (ee x_1) * (fderiv ℝ (mo i) x) (ee x_1)
    rw [norm_of_nonneg (sq_nonneg _),← mul_sum]; /-> ⊢ (fderiv ℝ (mo i) x) (ee k) ^ 2 ≤ 2 * (1 / 2 * ∑ i_1, (fderiv ℝ (mo i) x) (ee i_1) * (fderiv ℝ (mo i) x) (ee i_1)) -/ linarith
  have I k i j : Integrable fun x => fderiv ℝ (φ i) x (ee k)*fderiv ℝ (φ j) x (ee k) := (L _ k).integrable_mul (L _ k)
  have T : HI (kin (Sl spn φ)) (#(PG spn)*∑ i : Fin 17, bil h1 (orb (i.val%9)) (orb (i.val%9))) := by
    refine (HI.sum univ fun k _ => (o.ones _ _ (I k)).mul (1/2)).cg (fun x => ?_) ?_
    --> x : Fin 17 → Space
    --> ⊢ kin (Sl spn φ) x = ∑ i, 1 / 2 * ∑ i_1, Sl1 spn φ i_1 (fun a x => (fderiv ℝ (φ a) x) (ee i)) x * Sl1 spn φ i_1 (fun b x => (fderiv ℝ (φ b) x) (ee i)) x
    · simp only [kin,kinetic,Slder spn φ fun i => (sm i).differentiable (by simp),mul_sum,ee]
      --> ⊢ ∑ x_1, ∑ x_2, Sl1 spn φ x_1 (fun a y => (fderiv ℝ (φ a) y) (EuclideanSpace.single x_2 1)) x ^ 2 / (2 * 1) = ∑ i, ∑ i_1, 1 / 2 * (Sl1 spn φ i_1 (fun a x => (fderiv ℝ (φ a) x) (EuclideanSpace.single i 1)) x * Sl1 spn φ i_1 (fun a x => (fderiv ℝ (φ a) x) (EuclideanSpace.single i 1)) x)
      rw [sum_comm]; /-> ⊢ ∑ y, ∑ x_1, Sl1 spn φ x_1 (fun a y_1 => (fderiv ℝ (φ a) y_1) (EuclideanSpace.single y 1)) x ^ 2 / (2 * 1) = … -/ exact sum_congr rfl fun a _ => sum_congr rfl fun b _ => by ring
    --> ⊢ ↑(#(PG spn)) * … = ∑ i, 1 / 2 * (↑(#(PG spn)) * ∑ i_1, ∫ (x : Space), (fderiv ℝ (φ i_1) x) (ee i) * (fderiv ℝ (φ i_1) x) (ee i))
    · simp only [mul_sum]; rw [sum_comm]; refine sum_congr rfl fun i _ => ?_
      --> i : Fin 17;  x✝ : i ∈ univ
      --> ⊢ ↑(#(PG spn)) * … = ∑ x, 1 / 2 * (↑(#(PG spn)) * ∫ (x_1 : Space), (fderiv ℝ (φ i) x_1) (ee x) * (fderiv ℝ (φ i) x_1) (ee x))
      rw [(K _).2.symm.trans (HI.sum univ fun k _ => (HI.of (I k i i)).mul (1/2)).2,mul_sum]
      --> ⊢ ∑ i_1, ↑(#(PG spn)) * (1 / 2 * ∫ (x : Space), (fderiv ℝ (φ i) x) (ee i_1) * (fderiv ℝ (φ i) x) (ee i_1)) = …
      exact sum_congr rfl fun b _ => by ring
  rw [tr1] at T
  --> T : HI (kin (Sl spn φ)) (↑(#(PG spn)) * ∑ a ∈ range nb, ∑ b ∈ range nb, (dm 9 a b + dm 8 a b) * h1 a b)
  refine cutoff (Slsm spn φ sm) (fun i j a b x => Slanti spn φ a (decide_eq_decide.2 b) x) N (PGpos _) T.1
    ((((T.add (W.mul (1/2))).sub (HI.sum (range 4) fun n _ => (P n).mul (ch0 n))).add (N.mul (nuclearRepulsion nuclei))).cg (fun x => ?_) rfl) ?_
  --> x : Fin 17 → Space
  --> ⊢ kin (Sl spn φ) x + MM.potential x * Sl spn φ x ^ 2 = kin (Sl spn φ) x + 1 / 2 * ((∑ i, ∑ j, 1 / ‖x j - x i‖) * Sl spn φ x ^ 2) - ∑ i ∈ range 4, ch0 i * (Vn i x * Sl spn φ x ^ 2) + nuclearRepulsion nuclei * Sl spn φ x ^ 2
  · simp only [MM,molecule,coul,Vee,sum_range_succ,sum_range_zero]; /-> ⊢ kin (Sl spn φ) x + (1 / 2 * ∑ i, ∑ j, 1 / ‖x j - x i‖ - (0 + ch0 0 * Vn 0 x + ch0 1 * Vn 1 x + ch0 2 * Vn 2 x + ch0 3 * Vn 3 x) + nuclearRepulsion nuclei) * Sl spn φ x ^ 2 = … - (0 + ch0 0 * (Vn 0 x * Sl spn φ x ^ 2) + ch0 1 * (Vn 1 x * Sl spn φ x ^ 2) + ch0 2 * (Vn 2 x * Sl spn φ x ^ 2) + ch0 3 * (Vn 3 x * Sl spn φ x ^ 2)) + … -/ ring
  --> ⊢ ↑(#(PG spn)) * ∑ a ∈ range nb, ∑ b ∈ range nb, (dm 9 a b + dm 8 a b) * h1 a b + 1 / 2 * (↑(#(PG spn)) * two) - ∑ i ∈ range 4, ch0 i * (↑(#(PG spn)) * ∑ a ∈ range nb, ∑ b ∈ range nb, (dm 9 a b + dm 8 a b) * v1 i a b) + nuclearRepulsion nuclei * ↑(#(PG spn)) < (-129.9143 + nuclearRepulsion nuclei) * ↑(#(PG spn))
  · have := mul_le_mul_of_nonneg_left hE (PGpos spn).le
    --> this : ↑(#(PG spn)) * (∑ a ∈ range nb, ∑ b ∈ range nb, (dm 9 a b + dm 8 a b) * h1 a b + two / 2 - ∑ n ∈ range 4, ch0 n * ∑ a ∈ range nb, ∑ b ∈ range nb, (dm 9 a b + dm 8 a b) * v1 n a b) ≤ ↑(#(PG spn)) * -129.9144
    simp only [sum_range_succ,sum_range_zero] at this ⊢
    --> this : ↑(#(PG spn)) * (… - (0 + ch0 0 * ∑ a ∈ range nb, ∑ b ∈ range nb, (dm 9 a b + dm 8 a b) * v1 0 a b + ch0 1 * ∑ a ∈ range nb, ∑ b ∈ range nb, (dm 9 a b + dm 8 a b) * v1 1 a b + ch0 2 * ∑ a ∈ range nb, ∑ b ∈ range nb, (dm 9 a b + dm 8 a b) * v1 2 a b + ch0 3 * ∑ a ∈ range nb, ∑ b ∈ range nb, (dm 9 a b + dm 8 a b) * v1 3 a b)) ≤ ↑(#(PG spn)) * -129.9144
    --> ⊢ … - (0 + ch0 0 * (↑(#(PG spn)) * ∑ a ∈ range nb, ∑ b ∈ range nb, (dm 9 a b + dm 8 a b) * v1 0 a b) + ch0 1 * (↑(#(PG spn)) * ∑ a ∈ range nb, ∑ b ∈ range nb, (dm 9 a b + dm 8 a b) * v1 1 a b) + ch0 2 * (↑(#(PG spn)) * ∑ a ∈ range nb, ∑ b ∈ range nb, (dm 9 a b + dm 8 a b) * v1 2 a b) + ch0 3 * (↑(#(PG spn)) * ∑ a ∈ range nb, ∑ b ∈ range nb, (dm 9 a b + dm 8 a b) * v1 3 a b)) + … < …
    linarith [PGpos spn]

lemma HI.perm {n : ℕ} {f : (Fin n → Space) → ℝ} {a} (h : HI f a) (σ : Equiv.Perm (Fin n)) : HI (fun x : Fin n → Space => f (x ∘ σ)) a := by
  have m := (volume_measurePreserving_piCongrLeft (fun _ : Fin n => Space) σ).symm
  exact ⟨m.integrable_comp_of_integrable h.1,(m.integral_comp' f).trans h.2⟩
lemma fermi {ψ : Cf → ℝ} (pm : Measurable ψ) (pa : Pauli 9 ψ) (p2 : HI (fun x => ψ x^2) 1) {g : Space → ℝ} (gm : Measurable g) {N} (g2 : HI (fun x => g x^2) N) :
    ∃ n : Fin 17 → ℝ, (∀ i, HI (fun x => (∫ y, g y*ψ (ins i y x))^2) (n i)) ∧ ∑ i, n i ≤ 2*N := by
  let Φ (X : Fin 18 → Space) := g (X 0)*ψ (fun k => X k.succ)
  let τ (i : Fin 17) := Equiv.swap (0 : Fin 18) i.succ
  have h0 : HI (fun X => Φ X^2) N := by
    rw [HIins 0]
    --> ⊢ HI (fun p => Φ (ins 0 p.1 p.2) ^ 2) N
    refine HI.cg (f := fun p : Space × Cf => g p.1^2*ψ p.2^2) ⟨g2.1.mul_prod p2.1,integral_prod_mul (fun x => g x^2) (fun x => ψ x^2)⟩ (fun x => by simp [Φ,ins,mul_pow]) (by rw [g2.2,p2.2,mul_one])
  have L (σ : Equiv.Perm (Fin 18)) : MemLp (fun X : Fin 18 → Space => Φ (X ∘ σ)) 2 :=
    (memLp_two_iff_integrable_sq (Measurable.aestronglyMeasurable (by simp only [Φ,Function.comp]; fun_prop))).2 (h0.perm σ).1
  have h1 i : ∃ a, HI (fun X => Φ X*Φ (X ∘ τ i)) a := ⟨_,HI.of ((L 1).integrable_mul (L (τ i)))⟩
  choose n h1 using h1
  --> n : Fin 17 → ℝ;  h1 : ∀ (i : Fin 17), HI (fun X => Φ X * Φ (X ∘ ⇑(τ i))) (n i)
  refine ⟨n,fun i => ?_,?_⟩
  --> i : Fin (16 + 1)  ⊢ HI (fun x => (∫ (y : Space), g y * ψ (ins i y x)) ^ 2) (n i)
  · have h := (HIins 0 _ _).1 (h1 i)
    --> h : HI (fun p => Φ (ins 0 p.1 p.2) * Φ (ins 0 p.1 p.2 ∘ ⇑(τ i))) (n i)
    let e : (Space × Space) × (Fin 16 → Space) ≃ᵐ Space × Cf := MeasurableEquiv.prodAssoc.trans ((MeasurableEquiv.refl _).prodCongr (MeasurableEquiv.piFinSuccAbove (fun _ => Space) i).symm)
    have m : MeasurePreserving e ((volume.prod volume).prod volume) volume := ((MeasurePreserving.id volume).prod (volume_preserving_piFinSuccAbove (fun _ => Space) i).symm).comp (measurePreserving_prodAssoc volume volume volume)
    have k p : Φ (ins 0 (e p).1 (e p).2)*Φ (ins 0 (e p).1 (e p).2 ∘ τ i) = (g p.1.1*ψ (ins i p.1.1 p.2))*(g p.1.2*ψ (ins i p.1.2 p.2)) := by
      have a (y : Space) (x : Cf) : (fun k : Fin 17 => ins 0 y x (τ i k.succ))=Function.update x i y := by
        funext k; /-> k : Fin 17  ⊢ ins 0 y x ((τ i) k.succ) = Function.update x i y k -/ by_cases h : k=i <;> simp [τ,ins,Equiv.swap_apply_def,h]
      rw [show e p=(p.1.1,ins i p.1.2 p.2) from rfl]
      --> ⊢ Φ (ins 0 (p.1.1, ins i p.1.2 p.2).1 (p.1.1, ins i p.1.2 p.2).2) * Φ (ins 0 (p.1.1, ins i p.1.2 p.2).1 (p.1.1, ins i p.1.2 p.2).2 ∘ ⇑(τ i)) = …
      simp only [Φ,Function.comp,a]; simp [τ,ins]; /-> ⊢ (g p.1.1 * ψ fun k => i.insertNth p.1.2 p.2 k) * (g p.1.2 * ψ (i.insertNth p.1.1 p.2)) = g p.1.1 * ψ (i.insertNth p.1.1 p.2) * (g p.1.2 * ψ (i.insertNth p.1.2 p.2)) -/ ring
    have I := m.integrable_comp_of_integrable h.1
    --> I : Integrable ((fun p => Φ (ins 0 p.1 p.2) * Φ (ins 0 p.1 p.2 ∘ ⇑(τ i))) ∘ ⇑e) ((volume.prod volume).prod volume)
    have E := (m.integral_comp' _).trans h.2
    --> E : ∫ (x : (Space × Space) × (Fin 16 → Space)), Φ (ins 0 (e x).1 (e x).2) * Φ (ins 0 (e x).1 (e x).2 ∘ ⇑(τ i)) ∂(volume.prod volume).prod volume = n i
    replace I := I.congr (.of_forall k)
    --> I : Integrable (fun x => g x.1.1 * ψ (ins i x.1.1 x.2) * (g x.1.2 * ψ (ins i x.1.2 x.2))) ((volume.prod volume).prod volume)
    simp only [k] at E
    --> E : ∫ (x : (Space × Space) × (Fin 16 → Space)), g x.1.1 * ψ (ins i x.1.1 x.2) * (g x.1.2 * ψ (ins i x.1.2 x.2)) ∂(volume.prod volume).prod volume = n i
    rw [integral_prod_symm _ I] at E
    --> E : ∫ (y : Fin 16 → Space), ∫ (x : Space × Space), g (x, y).1.1 * ψ (ins i (x, y).1.1 (x, y).2) * (g (x, y).1.2 * ψ (ins i (x, y).1.2 (x, y).2)) ∂volume.prod volume = n i
    exact HI.cg ⟨I.integral_prod_right,E⟩ (fun x => by rw [sq,← integral_prod_mul]) rfl
  --> ⊢ ∑ i, n i ≤ 2 * N
  have h2 (i j : Fin 17) (sp : i.val<9 ↔ j.val<9) : HI (fun X : Fin 18 → Space => Φ (X ∘ τ i)*Φ (X ∘ τ j)) ((if i=j then N+n i else 0)-n i) := by
    by_cases e : i=j
    --> e : i = j
    · exact (h0.perm (τ i)).cg (fun x => by rw [e,sq]) (by simp [e])
    --> e : ¬i = j
    refine (((h1 i).perm (τ j)).mul (-1)).cg (fun X => ?_) (by simp [e])
    --> X : Fin 18 → Space
    --> ⊢ Φ (X ∘ ⇑(τ i)) * Φ (X ∘ ⇑(τ j)) = -1 * (Φ (X ∘ ⇑(τ j)) * Φ ((X ∘ ⇑(τ j)) ∘ ⇑(τ i)))
    have : Φ ((X ∘ τ j) ∘ τ i) = -Φ (X ∘ τ i) := by
      simp only [Φ]; rw [← mul_neg,← pa i j e sp]; congr 1
      --> ⊢ g (((X ∘ ⇑(τ j)) ∘ ⇑(τ i)) 0) = g ((X ∘ ⇑(τ i)) 0)
      · simp [τ,Equiv.swap_apply_def,e]
      --> ⊢ (ψ fun k => ((X ∘ ⇑(τ j)) ∘ ⇑(τ i)) k.succ) = ψ ((fun k => (X ∘ ⇑(τ i)) k.succ) ∘ ⇑(Equiv.swap i j))
      · congr 1; funext k
        --> k : Fin 17  ⊢ ((X ∘ ⇑(τ j)) ∘ ⇑(τ i)) k.succ = ((fun k => (X ∘ ⇑(τ i)) k.succ) ∘ ⇑(Equiv.swap i j)) k
        by_cases a : k=i <;> by_cases b : k=j <;> simp [τ,Equiv.swap_apply_def,a,b,e,Ne.symm e]
    rw [this]; /-> ⊢ Φ (X ∘ ⇑(τ i)) * Φ (X ∘ ⇑(τ j)) = -1 * (Φ (X ∘ ⇑(τ j)) * -Φ (X ∘ ⇑(τ i))) -/ ring
  have S (s : Finset (Fin 17)) (hs : ∀ i ∈ s, ∀ j ∈ s, (i.val<9 ↔ j.val<9)) : ∑ i ∈ s, n i ≤ N := by
    have := ((HI.sum s fun i _ => h1 i).mul 2).le (h0.add (HI.sum s fun i a => HI.sum s fun j b => h2 i j (hs i a j b))) fun X => by
      --> X : Fin 18 → Space
      --> ⊢ 2 * ∑ i ∈ s, Φ X * Φ (X ∘ ⇑(τ i)) ≤ Φ X ^ 2 + ∑ i ∈ s, ∑ i_1 ∈ s, Φ (X ∘ ⇑(τ i)) * Φ (X ∘ ⇑(τ i_1))
      rw [← sum_mul_sum,← mul_sum]; /-> ⊢ 2 * (Φ X * ∑ i ∈ s, Φ (X ∘ ⇑(τ i))) ≤ Φ X ^ 2 + (∑ i ∈ s, Φ (X ∘ ⇑(τ i))) * ∑ j ∈ s, Φ (X ∘ ⇑(τ j)) -/ nlinarith [sq_nonneg (Φ X-∑ i ∈ s, Φ (X ∘ τ i))]
    --> this : 2 * ∑ i ∈ s, n i ≤ N + ∑ i ∈ s, ∑ i_1 ∈ s, ((if i = i_1 then N + n i else 0) - n i)
    simp [sum_add_distrib,← mul_sum] at this
    --> this : 2 * ∑ i ∈ s, n i ≤ N + (↑(#s) * N + ∑ i ∈ s, n i - ↑(#s) * ∑ i ∈ s, n i)
    have p : (0:ℝ) ≤ #s := by positivity
    nlinarith
  rw [← sum_filter_add_sum_filter_not univ (fun i : Fin 17 => i.val<9),two_mul]
  --> ⊢ ∑ x with ↑x < 9, n x + ∑ x with ¬↑x < 9, n x ≤ N + N
  apply add_le_add <;> apply S <;> simp only [mem_filter] <;> tauto
lemma domi {X : Type} [MeasureSpace X] [TopologicalSpace X] [OpensMeasurableSpace X] {w G f : X → ℝ} (c : Continuous G) (p : ∀ x, G x≠0) (h : Integrable fun x => w x*G x) (fc : Continuous f) (fs : HasCompactSupport f) : Integrable fun x => w x*f x^2 := by
  have k : Continuous fun x => f x*(f x/G x) := fc.mul (fc.div c p)
  obtain ⟨C,b⟩ := k.bounded_above_of_compact_support fs.mul_right
  --> C : ℝ;  b : ∀ (x : X), ‖f x * (f x / G x)‖ ≤ C
  exact (h.bdd_mul k.aestronglyMeasurable (.of_forall b)).congr (.of_forall fun x => by have := p x; simp only; /-> x : X;  this : G x ≠ 0  ⊢ f x * (f x / G x) * (w x * G x) = w x * f x ^ 2 -/ field_simp)
lemma isq {X : Type} [MeasureSpace X] [TopologicalSpace X] [OpensMeasurableSpace X] [IsFiniteMeasureOnCompacts (volume : Measure X)] {w f : X → ℝ} (c : Continuous w) (fc : Continuous f) (fs : HasCompactSupport f) : Integrable fun x => w x*f x^2 := by
  simp only [sq]; /-> ⊢ Integrable (fun x => w x * (f x * f x)) volume -/ exact (c.mul (fc.mul fc)).integrable_of_hasCompactSupport fs.mul_left.mul_left
lemma Gne (x) : GG 1 0 x≠0 := by unfold GG gk; /-> ⊢ rexp (-‖x - 0‖ ^ 2 / 1) / √(π * 1) ^ 3 ≠ 0 -/ positivity
@[fun_prop] lemma Gc (s a) : Continuous (GG s a) := (Gsm s a).continuous
section
variable {ψ : Cf → ℝ} (h : MM.IsState ψ)
include h
lemma inuc (i a) : Integrable fun x : Cf => 1/‖x i-a‖*ψ x^2 :=
  domi (G := fun x : Cf => ∏ k, GG 1 0 (x k)) (by fun_prop) (fun x => prod_ne_zero_iff.2 fun _ _ => Gne _)
    ((int1 i (fun _ => Gint one_pos 0) (Gnuc one_pos 0 a)).cg (fun x => by rw [pone i]; ring) rfl).1 h.1.continuous h.2.1
lemma iee : Integrable fun x : Cf => Vee x*ψ x^2 := by
  simp only [Vee,sum_mul]
  --> ⊢ Integrable (fun x => ∑ x_1, ∑ i, 1 / ‖x i - x x_1‖ * ψ x ^ 2) volume
  exact integrable_finset_sum _ fun i _ => integrable_finset_sum _ fun j _ => by
    --> i : Fin 17;  x✝¹ : i ∈ univ;  j : Fin 17;  x✝ : j ∈ univ
    --> ⊢ Integrable (fun x => 1 / ‖x j - x i‖ * ψ x ^ 2) volume
    by_cases e : j=i
    --> e : j = i
    · simp [e]
    --> e : ¬j = i
    exact domi (G := fun x : Cf => ∏ k, GG 1 0 (x k)) (by fun_prop) (fun x => prod_ne_zero_iff.2 fun _ _ => Gne _)
      (int2 i j e (fun _ => (Gc 1 0).measurable) (fun _ => Gint one_pos 0) (fun y => (Gnuc one_pos 0 y).1) (Geri one_pos one_pos 0 0)).1 h.1.continuous h.2.1
lemma iVn (n) : HI (fun x => Vn n x*ψ x^2) (mean (Vn n) ψ) := by
  refine HI.of ?_; simp only [Vn,sum_mul]; /-> ⊢ Integrable (fun x => ∑ i, 1 / ‖x i - ax (pos n)‖ * ψ x ^ 2) volume -/ exact integrable_finset_sum _ fun i _ => inuc h _ _
lemma inorm : HI (fun x => ψ x^2) 1 := ⟨.of_integral_ne_zero (by rw [h.2.2.2]; simp),h.2.2.2⟩
lemma ikin (i) : Integrable fun x => ∑ k, fderiv ℝ ψ x (Pi.single i (ee k))^2/2 := by
  have := h.1.continuous_fderiv (by simp)
  --> this : Continuous (fderiv ℝ ψ)
  simp only [div_eq_inv_mul]
  --> ⊢ Integrable (fun x => ∑ x_1, 2⁻¹ * (fderiv ℝ ψ x) (Pi.single i (ee x_1)) ^ 2) volume
  exact integrable_finset_sum _ fun k _ => isq continuous_const (by fun_prop) (h.2.1.fderiv_apply ℝ _)
lemma ien : HI (fun x => kin ψ x+MM.potential x*ψ x^2) (MM.energy ψ) := by
  refine HI.of (((((HI.sum univ fun i _ => HI.of (ikin h i)).add ((HI.of (iee h)).mul (1/2))).sub (HI.sum (range 4) fun n _ => (iVn h n).mul (ch0 n))).add ((inorm h).mul (nuclearRepulsion nuclei))).cg (fun x => ?_) rfl).1
  --> x : Cf
  --> ⊢ kin ψ x + MM.potential x * ψ x ^ 2 = ∑ i, ∑ k, (fderiv ℝ ψ x) (Pi.single i (ee k)) ^ 2 / 2 + 1 / 2 * (Vee x * ψ x ^ 2) - ∑ i ∈ range 4, ch0 i * (Vn i x * ψ x ^ 2) + nuclearRepulsion nuclei * ψ x ^ 2
  simp only [MM,molecule,coul,sum_range_succ,sum_range_zero,kin,kinetic,ee,mul_one]; ring
lemma slice (i : Fin 17) (x) : ContDiff ℝ (⊤:ℕ∞) (fun y => ψ (ins i y x)) ∧ HasCompactSupport (fun y => ψ (ins i y x)) ∧ ∀ y v, fderiv ℝ (fun y => ψ (ins i y x)) y v=fderiv ℝ ψ (ins i y x) (Pi.single i v) := by
  obtain ⟨z,e⟩ : ∃ z : Cf, ∀ y, ins i y x=Function.update z i y := ⟨ins i 0 x,by simp [ins]⟩
  simp only [e]
  --> ⊢ (ContDiff ℝ ↑⊤ fun y => ψ (Function.update z i y)) ∧ (HasCompactSupport fun y => ψ (Function.update z i y)) ∧ ∀ (y v : Space), (fderiv ℝ (fun y => ψ (Function.update z i y)) y) v = (fderiv ℝ ψ (Function.update z i y)) (Pi.single i v)
  refine ⟨h.1.comp (contDiff_update _ z i),h.2.1.comp_isClosedEmbedding (isClosedEmbedding_update z i),fun y v => ?_⟩
  --> y v : Space
  have H : HasFDerivAt (fun y => ψ (Function.update z i y)) _ y := (h.1.differentiable (by simp) _).hasFDerivAt.comp y (hasFDerivAt_update (𝕜 := ℝ) z (i := i) y)
  --> H : HasFDerivAt (fun y => ψ (Function.update z i y)) (fderiv ℝ ψ (Function.update z i y) ∘SL ContinuousLinearMap.pi (Pi.single i (ContinuousLinearMap.id ℝ Space))) y
  rw [H.fderiv,ContinuousLinearMap.comp_apply]; congr 1; funext k
  --> k : Fin 17
  --> ⊢ (ContinuousLinearMap.pi (Pi.single i (ContinuousLinearMap.id ℝ Space))) v k = Pi.single i v k
  by_cases q : k=i <;> simp [q]
end
lemma aene : ∀ᵐ x : Cf, ∀ i j, i≠j → x i≠x j := …  -- left out, as it's much like another proof
lemma onsager (x : Cf) (h : ∀ i j, i≠j → x i≠x j) (s : Fin 17 → ℝ) (hs : ∀ i, 0<s i) (n : ℕ) (c w : ℕ → ℝ) (a : ℕ → Space) (hw : ∀ k<n, 0<w k) :
    ∑ i, (∑ k ∈ range n, c k*ker (s i+w k) (‖x i-a k‖^2)-ker (s i+s i) 0/2) ≤ Vee x/2+(∑ k ∈ range n, ∑ l ∈ range n, c k*c l*ker (w k+w l) (‖a k-a l‖^2))/2 := by
  have P := kerpsd ((univ : Finset (Fin 17)).disjSum (range n)) (Sum.elim (fun _ => -1) c) (Sum.elim s w) (Sum.elim x a) (by simpa using ⟨hs,hw⟩)
  --> P : 0 ≤ ∑ i ∈ univ.disjSum (range n), ∑ j ∈ univ.disjSum (range n), Sum.elim (fun x => -1) c i * Sum.elim (fun x => -1) c j * ker (Sum.elim s w i + Sum.elim s w j) (‖Sum.elim x a i - Sum.elim x a j‖ ^ 2)
  simp only [sum_disjSum,Sum.elim_inl,Sum.elim_inr,sum_add_distrib,neg_mul,mul_neg,one_mul,mul_one,neg_neg,sum_neg_distrib,sum_comm (s := range n) (t := (univ : Finset (Fin 17))),add_comm (w _) (s _),norm_sub_rev (a _) (x _)] at P
  --> P : 0 ≤ -(-∑ x_1, ∑ x_2, ker (s x_1 + s x_2) (‖x x_1 - x x_2‖ ^ 2) + ∑ y, ∑ x_1 ∈ range n, c x_1 * ker (s y + w x_1) (‖x y - a x_1‖ ^ 2)) + (-∑ x_1, ∑ x_2 ∈ range n, c x_2 * ker (s x_1 + w x_2) (‖x x_1 - a x_2‖ ^ 2) + ∑ x ∈ range n, ∑ x_1 ∈ range n, c x * c x_1 * ker (w x + w x_1) (‖a x - a x_1‖ ^ 2))
  have Q : ∑ i, ∑ j, ker (s i+s j) (‖x i-x j‖^2) ≤ ∑ i, ∑ j, (1/‖x j-x i‖+if i=j then ker (s i+s i) 0 else 0) := sum_le_sum fun i _ => sum_le_sum fun j _ => by
    --> i : Fin 17;  x✝¹ : i ∈ univ;  j : Fin 17;  x✝ : j ∈ univ
    --> ⊢ ker (s i + s j) (‖x i - x j‖ ^ 2) ≤ 1 / ‖x j - x i‖ + if i = j then ker (s i + s i) 0 else 0
    by_cases e : i=j
    --> e : i = j
    · simp [e]
    --> e : ¬i = j
    rw [if_neg e,add_zero,norm_sub_rev (x j)]; /-> ⊢ ker (s i + s j) (‖x i - x j‖ ^ 2) ≤ 1 / ‖x i - x j‖ -/ exact kerle (add_pos (hs i) (hs j)) (norm_sub_pos_iff.2 (h i j e))
  simp only [sum_add_distrib,sum_ite_eq,mem_univ,if_true] at Q
  --> Q : ∑ i, ∑ j, ker (s i + s j) (‖x i - x j‖ ^ 2) ≤ ∑ x_1, ∑ x_2, 1 / ‖x x_2 - x x_1‖ + ∑ x, ker (s x + s x) 0
  rw [sum_sub_distrib,← sum_div,Vee]; /-> ⊢ ∑ x_1, ∑ k ∈ range n, c k * ker (s x_1 + w k) (‖x x_1 - a k‖ ^ 2) - (∑ i, ker (s i + s i) 0) / 2 ≤ (∑ i, ∑ j, 1 / ‖x j - x i‖) / 2 + … -/ linarith

macro "cII" : tactic => `(tactic| exact Continuous.intervalIntegrable (by fun_prop) _ _)
section
variable {f g : ℝ → ℝ} {a b : ℝ}
lemma Jadd (h : Continuous f) (k : Continuous g) : ∫ x in a..b, (f x+g x) = (∫ x in a..b, f x)+∫ x in a..b, g x := intervalIntegral.integral_add (by cII) (by cII)
lemma Jsub (h : Continuous f) (k : Continuous g) : ∫ x in a..b, (f x-g x) = (∫ x in a..b, f x)-∫ x in a..b, g x := intervalIntegral.integral_sub (by cII) (by cII)
lemma Jmul (c : ℝ) : ∫ x in a..b, c*f x = c*∫ x in a..b, f x := intervalIntegral.integral_const_mul _ _
lemma Jle (l : a≤ b) (e : ∀ x, a<x → x<b → f x≤ g x) (h : Continuous f := by fun_prop) (k : Continuous g := by fun_prop) : ∫ x in a..b, f x ≤ ∫ x in a..b, g x := intervalIntegral.integral_mono_on_of_le_Ioo l (by cII) (by cII) fun x h => e x h.1 h.2
lemma Jftc (a b : ℝ) (d : ∀ x, HasDerivAt f (g x) x) (k : Continuous g := by fun_prop) : ∫ x in a..b, g x=f b-f a := intervalIntegral.integral_eq_sub_of_hasDerivAt (fun x _ => d x) (by cII)
end
structure Cell where
  (a b α β : ℝ)
namespace Cell
variable (c : Cell) {f g : ℝ → ℝ}
def w (x : ℝ) := c.α*x+c.β
def M := (c.b-c.a)*(c.w c.a+c.w c.b)/2
def av (f : ℝ → ℝ) := (∫ x in c.a..c.b, c.w x*f x)/c.M
def kap := c.w c.b*(c.b-c.a)^3/(8*c.M)
structure ok : Prop where
  l : c.a<c.b
  al : 0≤ c.α
  wa : 0≤ c.w c.a
  wb : 0<c.w c.b
@[fun_prop] lemma wc : Continuous c.w := by unfold w; /-> ⊢ Continuous fun x => c.α * x + c.β -/ fun_prop
@[fun_prop] lemma avc {X : Type} [TopologicalSpace X] {f : X → ℝ → ℝ} (h : Continuous fun p : X × ℝ => f p.1 p.2) : Continuous fun x => c.av (f x) :=
  (intervalIntegral.continuous_parametric_intervalIntegral_of_continuous' (f := fun x y => c.w y*f x y) ((c.wc.comp continuous_snd).mul h) _ _).div_const _
lemma add (h : Continuous f) (k : Continuous g) : c.av (fun x => f x+g x)=c.av f+c.av g := by
  simp (disch := fun_prop) only [av,mul_add,Jadd,add_div]
lemma mul (k : ℝ) : c.av (fun x => k*f x)=k*c.av f := by simp only [av,mul_left_comm _ k,Jmul,mul_div_assoc]
lemma poly (a b p q r s : ℝ) : ∫ x in a..b, (p+q*x^1+r*x^2+s*x^3) = p*(b-a)+q*(b^2-a^2)/2+r*(b^3-a^3)/3+s*(b^4-a^4)/4 := by
  simp (disch := fun_prop) only [Jadd,Jmul,integral_pow]; norm_num; /-> ⊢ (b - a) * p + q * ((b ^ 2 - a ^ 2) / 2) + r * ((b ^ 3 - a ^ 3) / 3) + s * ((b ^ 4 - a ^ 4) / 4) = … -/ ring
lemma wi : ∫ x in c.a..c.b, c.w x=c.M := by
  convert poly c.a c.b c.β c.α 0 0 using 1
  --> ⊢ ∫ (x : ℝ) in c.a..c.b, c.w x = ∫ (x : ℝ) in c.a..c.b, c.β + c.α * x ^ 1 + 0 * x ^ 2 + 0 * x ^ 3
  · congr 1; ext x; unfold w; /-> x : ℝ  ⊢ c.α * x + c.β = c.β + c.α * x ^ 1 + 0 * x ^ 2 + 0 * x ^ 3 -/ ring
  --> ⊢ c.M = c.β * (c.b - c.a) + c.α * (c.b ^ 2 - c.a ^ 2) / 2 + 0 * (c.b ^ 3 - c.a ^ 3) / 3 + 0 * (c.b ^ 4 - c.a ^ 4) / 4
  · unfold M w; /-> ⊢ (c.b - c.a) * (c.α * c.a + c.β + (c.α * c.b + c.β)) / 2 = … -/ ring
lemma der {u v : ℝ → ℝ → ℝ} (d : ∀ x y, HasDerivAt (fun x => u x y) (v x y) x) (x) (h : Continuous (fun p : ℝ × ℝ => u p.1 p.2) := by fun_prop) (k : Continuous (fun p : ℝ × ℝ => v p.1 p.2) := by fun_prop) : HasDerivAt (fun x => c.av (u x)) (c.av (v x)) x := by
  obtain ⟨C,b⟩ := ((isCompact_closedBall x 1).prod (isCompact_uIcc (a := c.a) (b := c.b))).exists_bound_of_continuousOn (f := fun p => c.w p.2*v p.1 p.2) (Continuous.continuousOn (by fun_prop))
  --> C : ℝ;  b : ∀ x_1 ∈ Metric.closedBall x 1 ×ˢ Set.uIcc c.a c.b, ‖c.w x_1.2 * v x_1.1 x_1.2‖ ≤ C
  exact (intervalIntegral.hasDerivAt_integral_of_dominated_loc_of_deriv_le (μ := volume) (F := fun x y => c.w y*u x y) (F' := fun x y => c.w y*v x y) (bound := fun _ => C) (Metric.closedBall_mem_nhds x one_pos) (.of_forall fun x => Continuous.aestronglyMeasurable (by fun_prop)) (by cII) (Continuous.aestronglyMeasurable (by fun_prop)) (.of_forall fun y hy x hx => b (x,y) ⟨hx,Set.uIoc_subset_uIcc hy⟩) (by cII) (.of_forall fun y _ x _ => (d x y).const_mul _)).2.div_const _
variable {c} (o : c.ok)
include o
lemma ok.pos : 0<c.M := by have := sub_pos.2 o.l; have := o.wa; have := o.wb; unfold M; /-> this✝¹ : 0 < c.b - c.a;  this✝ : 0 ≤ c.w c.a;  this : 0 < c.w c.b  ⊢ 0 < (c.b - c.a) * (c.w c.a + c.w c.b) / 2 -/ positivity
lemma ok.wm {x y} (h : x≤ y) : c.w x≤ c.w y := by have := o.al; unfold w; /-> this : 0 ≤ c.α  ⊢ c.α * x + c.β ≤ c.α * y + c.β -/ gcongr
lemma ok.int (f) : ∫ x in c.a..c.b, c.w x*f x=c.M*c.av f := by have := o.pos; unfold av; /-> this : 0 < c.M  ⊢ ∫ (x : ℝ) in c.a..c.b, c.w x * f x = c.M * ((∫ (x : ℝ) in c.a..c.b, c.w x * f x) / c.M) -/ field_simp
lemma ok.const (k : ℝ) : c.av (fun _ => k)=k := by have := o.pos; rw [av,intervalIntegral.integral_mul_const,wi]; /-> this : 0 < c.M  ⊢ c.M * k / c.M = k -/ field_simp
lemma ok.le (e : ∀ x, c.a<x → x<c.b → f x≤ g x) (h : Continuous f := by fun_prop) (k : Continuous g := by fun_prop) : c.av f≤ c.av g :=
  div_le_div_of_nonneg_right (Jle o.l.le fun x a b => mul_le_mul_of_nonneg_left (e x a b) (o.wa.trans (o.wm a.le))) o.pos.le
lemma ok.jen (h : Continuous f) : c.av f^2≤ c.av fun x => f x^2 := by
  have := o.le (f := fun x => 2*c.av f*f x) (g := fun x => f x^2+c.av f^2) fun x _ _ => by nlinarith [sq_nonneg (f x-c.av f)]
  --> this : (c.av fun x => 2 * c.av f * f x) ≤ c.av fun x => f x ^ 2 + c.av f ^ 2
  rw [mul,add c (by fun_prop) (by fun_prop),o.const] at this; /-> this : 2 * c.av f * c.av f ≤ (c.av fun x => f x ^ 2) + c.av f ^ 2 -/ linarith
lemma ok.swap {d : Cell} (p : d.ok) (u : ℝ → ℝ → ℝ) (h : Continuous (fun p : ℝ × ℝ => u p.1 p.2) := by fun_prop) : c.av (fun x => d.av (u x))=d.av fun y => c.av fun x => u x y := by
  simp only [av,← mul_div_assoc,intervalIntegral.integral_div,← Jmul]
  --> ⊢ (∫ (x : ℝ) in c.a..c.b, ∫ (x_1 : ℝ) in d.a..d.b, c.w x * (d.w x_1 * u x x_1)) / d.M / c.M = (∫ (x : ℝ) in d.a..d.b, ∫ (x_1 : ℝ) in c.a..c.b, d.w x * (c.w x_1 * u x_1 x)) / c.M / d.M
  rw [div_right_comm]; congr 2
  --> ⊢ ∫ (x : ℝ) in c.a..c.b, … = ∫ (x : ℝ) in d.a..d.b, …
  simp only [intervalIntegral.integral_of_le o.l.le,intervalIntegral.integral_of_le p.l.le]
  --> ⊢ ∫ (x : ℝ) in Set.Ioc c.a c.b, ∫ (x_1 : ℝ) in Set.Ioc d.a d.b, c.w x * (d.w x_1 * u x x_1) ∂volume ∂volume = ∫ (x : ℝ) in Set.Ioc d.a d.b, ∫ (x_1 : ℝ) in Set.Ioc c.a c.b, d.w x * (c.w x_1 * u x_1 x) ∂volume ∂volume
  rw [integral_integral_swap]
  --> ⊢ ∫ (y : ℝ) in Set.Ioc d.a d.b, ∫ (x : ℝ) in Set.Ioc c.a c.b, c.w x * (d.w y * u x y) ∂volume ∂volume = …
  · simp only [mul_left_comm]
  --> ⊢ Integrable (Function.uncurry fun x x_1 => c.w x * (d.w x_1 * u x x_1)) ((volume.restrict (Set.Ioc c.a c.b)).prod (volume.restrict (Set.Ioc d.a d.b)))
  rw [Measure.prod_restrict]
  --> ⊢ Integrable … ((volume.prod volume).restrict (Set.Ioc c.a c.b ×ˢ Set.Ioc d.a d.b))
  exact (ContinuousOn.integrableOn_compact (isCompact_Icc.prod isCompact_Icc) (Continuous.continuousOn (by unfold Function.uncurry; fun_prop))).mono_set (Set.prod_mono Set.Ioc_subset_Icc_self Set.Ioc_subset_Icc_self)
lemma ok.poin (d : ∀ x, HasDerivAt f (g x) x) (k : Continuous g := by fun_prop) : c.av (fun x => f x^2) ≤ c.av f^2+c.kap*c.av fun x => g x^2 := by
  have h : Continuous f := continuous_iff_continuousAt.2 fun x => (d x).continuousAt
  obtain ⟨E,dE⟩ : ∃ E : ℝ → ℝ, ∀ x, HasDerivAt E (c.w x*g x^2) x := ⟨_,fun x => (Continuous.integral_hasStrictDerivAt (f := fun x => c.w x*g x^2) (by fun_prop) 0 x).hasDerivAt⟩
  have Ec : Continuous E := continuous_iff_continuousAt.2 fun x => (dE x).continuousAt
  have P x y (a : c.a<x) (l : x<y) (b : y<c.b) : c.w x*c.w y*(f y-f x)^2 ≤ c.w c.b*((y-x)*(E y-E x)) := by
    have w0 := o.wa.trans (o.wm a.le)
    --> w0 : 0 ≤ c.w x
    have := Jle (f := fun t => 2*c.w x*(y-x)*(f y-f x)*g t) (g := fun t => (y-x)^2*(c.w t*g t^2)+c.w x*(f y-f x)^2) l.le fun t p _ => by
      --> t : ℝ;  p : x < t;  x✝ : t < y
      --> ⊢ 2 * c.w x * (y - x) * (f y - f x) * g t ≤ (y - x) ^ 2 * (c.w t * g t ^ 2) + c.w x * (f y - f x) ^ 2
      linarith [mul_nonneg w0 (sq_nonneg ((y-x)*g t-(f y-f x))),mul_le_mul_of_nonneg_right (o.wm p.le) (sq_nonneg ((y-x)*g t))]
    --> this : ∫ (x_1 : ℝ) in x..y, 2 * c.w x * (y - x) * (f y - f x) * g x_1 ≤ ∫ (x_1 : ℝ) in x..y, (y - x) ^ 2 * (c.w x_1 * g x_1 ^ 2) + c.w x * (f y - f x) ^ 2
    rw [Jadd (by fun_prop) (by fun_prop),Jmul,Jmul,Jftc x y d,Jftc x y dE,intervalIntegral.integral_const,smul_eq_mul] at this
    --> this : 2 * c.w x * (y - x) * (f y - f x) * (f y - f x) ≤ (y - x) ^ 2 * (E y - E x) + (y - x) * (c.w x * (f y - f x) ^ 2)
    have q : c.w x*(f y-f x)^2 ≤ (y-x)*(E y-E x) := le_of_mul_le_mul_left (by linarith) (sub_pos.2 l)
    linarith [mul_le_mul (o.wm b.le) q (by positivity) o.wb.le]
  have Q x (a : c.a<x) (b : x<c.b) : c.M*(c.w x*f x^2)+c.M*c.av (fun x => f x^2)*c.w x-2*c.M*c.av f*(c.w x*f x) ≤ c.w c.b*((c.b-c.a)*((x-(c.a+c.b)/2)*E x)+(∫ y in c.a..c.b, (y-(c.a+c.b)/2)*E y)-(∫ y in c.a..c.b, E y)*(x-(c.a+c.b)/2)) := by
    have := Jle (f := fun y => c.w x*f x^2*c.w y+c.w x*(c.w y*f y^2)-2*c.w x*f x*(c.w y*f y)) (g := fun y => c.w c.b*((y-(c.a+c.b)/2)*E y-(x-(c.a+c.b)/2)*E y+E x*(x-y))) o.l.le fun y p q => by
      --> y : ℝ;  p : c.a < y;  q : y < c.b
      --> ⊢ c.w x * f x ^ 2 * c.w y + c.w x * (c.w y * f y ^ 2) - 2 * c.w x * f x * (c.w y * f y) ≤ c.w c.b * ((y - (c.a + c.b) / 2) * E y - (x - (c.a + c.b) / 2) * E y + E x * (x - y))
      rcases lt_trichotomy x y with l|rfl|l
      --> l : x < y
      · linarith [P x y a l q]
      --> p : c.a < x;  q : x < c.b
      --> ⊢ c.w x * f x ^ 2 * c.w x + c.w x * (c.w x * f x ^ 2) - 2 * c.w x * f x * (c.w x * f x) ≤ c.w c.b * ((x - (c.a + c.b) / 2) * E x - (x - (c.a + c.b) / 2) * E x + E x * (x - x))
      · linarith
      --> l : y < x
      · linarith [P y x p l b]
    --> this : ∫ (x_1 : ℝ) in c.a..c.b, c.w x * f x ^ 2 * c.w x_1 + c.w x * (c.w x_1 * f x_1 ^ 2) - 2 * c.w x * f x * (c.w x_1 * f x_1) ≤ ∫ (x_1 : ℝ) in c.a..c.b, c.w c.b * ((x_1 - (c.a + c.b) / 2) * E x_1 - (x - (c.a + c.b) / 2) * E x_1 + E x * (x - x_1))
    simp (disch := fun_prop) only [Jadd,Jsub,Jmul,o.int,wi,integral_id,intervalIntegral.integral_const,smul_eq_mul] at this
    --> this : c.w x * f x ^ 2 * c.M + c.w x * (c.M * c.av fun x => f x ^ 2) - 2 * c.w x * f x * (c.M * c.av f) ≤ c.w c.b * (((∫ (x : ℝ) in c.a..c.b, (x - (c.a + c.b) / 2) * E x) - (x - (c.a + c.b) / 2) * ∫ (x : ℝ) in c.a..c.b, E x) + E x * ∫ (x_1 : ℝ) in c.a..c.b, x - x_1)
    rw [Jsub (f := fun _ => x) (g := fun y => y) (by fun_prop) (by fun_prop),integral_id,intervalIntegral.integral_const,smul_eq_mul] at this
    --> this : … ≤ c.w c.b * (… + E x * ((c.b - c.a) * x - (c.b ^ 2 - c.a ^ 2) / 2))
    linarith
  have R := Jle o.l.le Q
  --> R : ∫ (x : ℝ) in c.a..c.b, c.M * (c.w x * f x ^ 2) + (c.M * c.av fun x => f x ^ 2) * c.w x - 2 * c.M * c.av f * (c.w x * f x) ≤ ∫ (x : ℝ) in c.a..c.b, c.w c.b * (((c.b - c.a) * ((x - (c.a + c.b) / 2) * E x) + ∫ (y : ℝ) in c.a..c.b, (y - (c.a + c.b) / 2) * E y) - (∫ (y : ℝ) in c.a..c.b, E y) * (x - (c.a + c.b) / 2))
  simp (disch := fun_prop) only [Jadd,Jsub,Jmul,o.int,wi,integral_id,intervalIntegral.integral_const,smul_eq_mul] at R
  --> R : c.M * (c.M * c.av fun x => f x ^ 2) + (c.M * c.av fun x => f x ^ 2) * c.M - 2 * c.M * c.av f * (c.M * c.av f) ≤ c.w c.b * ((((c.b - c.a) * ∫ (x : ℝ) in c.a..c.b, (x - (c.a + c.b) / 2) * E x) + (c.b - c.a) * ∫ (x : ℝ) in c.a..c.b, (x - (c.a + c.b) / 2) * E x) - (∫ (y : ℝ) in c.a..c.b, E y) * ((c.b ^ 2 - c.a ^ 2) / 2 - (c.b - c.a) * ((c.a + c.b) / 2)))
  have D x : HasDerivAt (fun x => (x-c.a)*(x-c.b)*E x) (2*((x-(c.a+c.b)/2)*E x)+(x-c.a)*(x-c.b)*(c.w x*g x^2)) x :=
    ((((hasDerivAt_id' x).sub_const c.a).fun_mul ((hasDerivAt_id' x).sub_const c.b)).fun_mul (dE x)).congr_deriv (by ring)
  have S := (Jle (f := fun x => 2*((x-(c.a+c.b)/2)*E x)-(c.b-c.a)^2/4*(c.w x*g x^2)) o.l.le fun x a _ => by
    --> x : ℝ;  a : c.a < x;  x✝ : x < c.b
    --> ⊢ 2 * ((x - (c.a + c.b) / 2) * E x) - (c.b - c.a) ^ 2 / 4 * (c.w x * g x ^ 2) ≤ 2 * ((x - (c.a + c.b) / 2) * E x) + (x - c.a) * (x - c.b) * (c.w x * g x ^ 2)
    linarith [mul_nonneg (o.wa.trans (o.wm a.le)) (sq_nonneg ((x-(c.a+c.b)/2)*g x))]).trans_eq (Jftc c.a c.b D)
  --> S : ∫ (x : ℝ) in c.a..c.b, 2 * ((x - (c.a + c.b) / 2) * E x) - (c.b - c.a) ^ 2 / 4 * (c.w x * g x ^ 2) ≤ (c.b - c.a) * (c.b - c.b) * E c.b - (c.a - c.a) * (c.a - c.b) * E c.a
  simp (disch := fun_prop) only [Jsub,Jmul,o.int] at S
  --> S : (2 * ∫ (x : ℝ) in c.a..c.b, (x - (c.a + c.b) / 2) * E x) - (c.b - c.a) ^ 2 / 4 * (c.M * c.av fun x => g x ^ 2) ≤ …
  have S := mul_le_mul_of_nonneg_left S (mul_pos o.wb (sub_pos.2 o.l)).le
  --> S : c.w c.b * (c.b - c.a) * (… - …) ≤ c.w c.b * (c.b - c.a) * ((c.b - c.a) * (c.b - c.b) * E c.b - (c.a - c.a) * (c.a - c.b) * E c.a)
  have m := o.pos
  --> m : 0 < c.M
  have e : c.M*c.kap=c.w c.b*(c.b-c.a)^3/8 := by unfold kap; /-> ⊢ c.M * (c.w c.b * (c.b - c.a) ^ 3 / (8 * c.M)) = c.w c.b * (c.b - c.a) ^ 3 / 8 -/ field_simp
  refine le_of_mul_le_mul_left ?_ (show 0<2*c.M^2 by positivity)
  --> ⊢ (2 * c.M ^ 2 * c.av fun x => f x ^ 2) ≤ 2 * c.M ^ 2 * (c.av f ^ 2 + c.kap * c.av fun x => g x ^ 2)
  linear_combination R+S-2*c.M*c.av (fun x => g x^2)*e
lemma ok.flux (d : ∀ x, HasDerivAt f (g x) x) (k : Continuous g) (p q : ℝ) : 2*(c.w c.b*q*f c.b-c.w c.a*p*f c.a-(c.w c.b*q-c.w c.a*p)*c.av f)-c.M/2*(p^2+q^2) ≤ c.M*c.av fun x => g x^2 := by
  have h : Continuous f := continuous_iff_continuousAt.2 fun x => (d x).continuousAt
  have m := o.pos
  --> m : 0 < c.M
  obtain ⟨t,te⟩ : ∃ t : ℝ → ℝ, t = fun x => (x-c.a)*(c.w c.a+c.w x)/2/c.M := ⟨_,rfl⟩
  have tc : Continuous t := by rw [te]; /-> ⊢ Continuous fun x => (x - c.a) * (c.w c.a + c.w x) / 2 / c.M -/ fun_prop
  have dt x : HasDerivAt t (c.w x/c.M) x := by
    rw [te]; /-> ⊢ HasDerivAt (fun x => (x - c.a) * (c.w c.a + c.w x) / 2 / c.M) (c.w x / c.M) x -/ exact (((((hasDerivAt_id' x).sub_const c.a).fun_mul ((((hasDerivAt_id' x).const_mul c.α).add_const c.β).const_add (c.w c.a))).div_const 2).div_const c.M).congr_deriv (by unfold w; /-> ⊢ (1 * (c.α * c.a + c.β + (c.α * x + c.β)) + (x - c.a) * (c.α * 1)) / 2 / c.M = (c.α * x + c.β) / c.M -/ ring)
  have ta : t c.a=0 := by simp [te]
  have tb : t c.b=1 := by rw [te]; /-> ⊢ (fun x => (x - c.a) * (c.w c.a + c.w x) / 2 / c.M) c.b = 1 -/ exact div_self m.ne'
  let A := c.w c.b*q-c.w c.a*p
  have D x : HasDerivAt (fun x => 2*((c.w c.a*p+A*t x)*f x)-c.M*(p^2*t x+(q^2-p^2)/2*(t x*t x))) (2*A/c.M*(c.w x*f x)+(2*(c.w c.a*p+A*t x)*g x-c.w x*(p^2+(q^2-p^2)*t x))) x :=
    ((((((dt x).const_mul A).const_add _).fun_mul (d x)).const_mul 2).fun_sub ((((dt x).const_mul _).fun_add (((dt x).fun_mul (dt x)).const_mul _)).const_mul _)).congr_deriv (by field_simp; /-> x : ℝ  ⊢ 2 ^ 2 * (A * c.w x * f x + c.M * (c.w c.a * p + A * t x) * g x) - c.w x * c.M * (2 * p ^ 2 + t x * (q ^ 2 - p ^ 2) * (1 + 1)) = 2 * (2 * A * c.w x * f x + c.M * (2 * (c.w c.a * p + A * t x) * g x - c.w x * (p ^ 2 + t x * (q ^ 2 - p ^ 2)))) -/ ring)
  have S := (Jftc c.a c.b D).symm.trans_le (Jle (g := fun x => 2*A/c.M*(c.w x*f x)+c.w x*g x^2) o.l.le fun x a b => by
    --> x : ℝ;  a : c.a < x;  b : x < c.b
    --> ⊢ 2 * A / c.M * (c.w x * f x) + (2 * (c.w c.a * p + A * t x) * g x - c.w x * (p ^ 2 + (q ^ 2 - p ^ 2) * t x)) ≤ 2 * A / c.M * (c.w x * f x) + c.w x * g x ^ 2
    have wa := o.wa; have wb := o.wb; have a := sub_pos.2 a; have b := sub_pos.2 b
    --> wa : 0 ≤ c.w c.a;  wb : 0 < c.w c.b;  a : 0 < x - c.a;  b : 0 < c.b - x
    have w0 : 0<c.w x := by
      have : c.w x*((x-c.a)+(c.b-x))=(x-c.a)*c.w c.b+(c.b-x)*c.w c.a := by unfold w; /-> ⊢ (c.α * x + c.β) * (x - c.a + (c.b - x)) = (x - c.a) * (c.α * c.b + c.β) + (c.b - x) * (c.α * c.a + c.β) -/ ring
      exact pos_of_mul_pos_left (by rw [this]; positivity) (add_pos a b).le
    have t0 : 0≤ t x := by rw [te]; /-> ⊢ 0 ≤ (fun x => (x - c.a) * (c.w c.a + c.w x) / 2 / c.M) x -/ positivity
    have t1 : 0≤1-t x := by
      have : 1-t x=(c.b-x)*(c.w x+c.w c.b)/2/c.M := by rw [te]; field_simp; unfold M w; /-> ⊢ 2 * ((c.b - c.a) * (c.α * c.a + c.β + (c.α * c.b + c.β)) / 2) - (x - c.a) * (c.α * c.a + c.β + (c.α * x + c.β)) = (c.b - x) * (c.α * x + c.β + (c.α * c.b + c.β)) -/ ring
      rw [this]; /-> ⊢ 0 ≤ (c.b - x) * (c.w x + c.w c.b) / 2 / c.M -/ positivity
    have e : c.w x^2=(1-t x)*c.w c.a^2+t x*c.w c.b^2 := by rw [te]; field_simp; unfold M w; /-> ⊢ (c.α * x + c.β) ^ 2 * 2 * ((c.b - c.a) * (c.α * c.a + c.β + (c.α * c.b + c.β)) / 2) = (c.α * c.a + c.β) ^ 2 * (2 * ((c.b - c.a) * (c.α * c.a + c.β + (c.α * c.b + c.β)) / 2) - (x - c.a) * (c.α * c.a + c.β + (c.α * x + c.β))) + (x - c.a) * (c.α * c.a + c.β + (c.α * x + c.β)) * (c.α * c.b + c.β) ^ 2 -/ ring
    refine le_of_mul_le_mul_left ?_ w0
    --> ⊢ c.w x * (2 * A / c.M * (c.w x * f x) + …) ≤ c.w x * (2 * A / c.M * (c.w x * f x) + c.w x * g x ^ 2)
    have := sq_nonneg (c.w x*g x-(c.w c.a*p+A*t x))
    --> this : 0 ≤ (c.w x * g x - (c.w c.a * p + A * t x)) ^ 2
    simp only [A] at this ⊢
    --> this : 0 ≤ (c.w x * g x - (c.w c.a * p + (c.w c.b * q - c.w c.a * p) * t x)) ^ 2
    --> ⊢ c.w x * (2 * (c.w c.b * q - c.w c.a * p) / c.M * (c.w x * f x) + (2 * (c.w c.a * p + (c.w c.b * q - c.w c.a * p) * t x) * g x - …)) ≤ c.w x * (2 * (c.w c.b * q - c.w c.a * p) / c.M * (c.w x * f x) + c.w x * g x ^ 2)
    linear_combination this+mul_nonneg (mul_nonneg t0 t1) (sq_nonneg (c.w c.a*q-c.w c.b*p))-(p^2+(q^2-p^2)*t x)*e)
  --> S : 2 * ((c.w c.a * p + A * t c.b) * f c.b) - c.M * (p ^ 2 * t c.b + (q ^ 2 - p ^ 2) / 2 * (t c.b * t c.b)) - (2 * ((c.w c.a * p + A * t c.a) * f c.a) - c.M * (p ^ 2 * t c.a + (q ^ 2 - p ^ 2) / 2 * (t c.a * t c.a))) ≤ ∫ (x : ℝ) in c.a..c.b, 2 * A / c.M * (c.w x * f x) + c.w x * g x ^ 2
  simp (disch := fun_prop) only [Jadd,Jmul,o.int,ta,tb] at S
  --> S : 2 * ((c.w c.a * p + A * 1) * f c.b) - c.M * (p ^ 2 * 1 + (q ^ 2 - p ^ 2) / 2 * (1 * 1)) - (2 * ((c.w c.a * p + A * 0) * f c.a) - c.M * (p ^ 2 * 0 + (q ^ 2 - p ^ 2) / 2 * (0 * 0))) ≤ 2 * A / c.M * (c.M * c.av f) + c.M * c.av fun x => g x ^ 2
  rw [show 2*A/c.M*(c.M*c.av f)=2*A*c.av f by field_simp] at S
  --> S : … ≤ 2 * A * c.av f + c.M * c.av fun x => g x ^ 2
  simp only [A] at S; /-> S : 2 * ((c.w c.a * p + (c.w c.b * q - c.w c.a * p) * 1) * f c.b) - … - (2 * ((c.w c.a * p + (c.w c.b * q - c.w c.a * p) * 0) * f c.a) - …) ≤ 2 * (c.w c.b * q - c.w c.a * p) * c.av f + c.M * c.av fun x => g x ^ 2 -/ linarith
end Cell
lemma chain (n : ℕ) (c : ℕ → Cell) (o : ∀ i<n, (c i).ok) (e : ∀ i, (c (i+1)).a=(c i).b) (ew : ∀ i, (c (i+1)).w=(c i).w) (K : ℕ → ℝ)
    (hK : ∀ i, K i=if 0 < i ∧ i<n then 2*(c i).w (c i).a^2/((c (i-1)).M+(c i).M) else 0) {f g : ℝ → ℝ} (d : ∀ x, HasDerivAt f (g x) x) (k : Continuous g := by fun_prop) :
    ∑ i ∈ range n, ((K i+K (i+1))*(c i).av f^2-2*K (i+1)*(c i).av f*(c (i+1)).av f-(c i).M*(c i).av fun x => g x^2) ≤ 0 := by
  let p i := if 0 < i ∧ i<n then 2*(c i).w (c i).a*((c i).av f-(c (i-1)).av f)/((c (i-1)).M+(c i).M) else 0
  let T i := 2*(c i).w (c i).a*p i*((c i).av f-f (c i).a)-(c i).M/2*p i^2-K i*(c i).av f^2
  refine (sum_le_sum (g := fun i => T (i+1)-T i) fun i hi => ?_).trans (by rw [sum_range_sub]; /-> ⊢ T n - T 0 ≤ 0 -/ simp [T,p,hK])
  --> i : ℕ;  hi : i ∈ range n  ⊢ … ≤ T (i + 1) - T i
  have oi := o i (mem_range.1 hi)
  --> oi : (c i).ok
  have F := oi.flux d k (p i) (p (i+1))
  --> F : 2 * ((c i).w (c i).b * p (i + 1) * f (c i).b - (c i).w (c i).a * p i * f (c i).a - ((c i).w (c i).b * p (i + 1) - (c i).w (c i).a * p i) * (c i).av f) - (c i).M / 2 * (p i ^ 2 + p (i + 1) ^ 2) ≤ (c i).M * (c i).av fun x => g x ^ 2
  have : T (i+1)=2*(c i).w (c i).b*p (i+1)*((c i).av f-f (c i).b)+(c i).M/2*p (i+1)^2+K (i+1)*((c i).av f^2-2*(c i).av f*(c (i+1)).av f) := by
    simp only [T,p,hK,e,ew,Nat.add_sub_cancel]
    split_ifs with h
    --> h : 0 < i + 1 ∧ i + 1 < n  ⊢ (long)
    · have := oi.pos; have := (o _ h.2).pos; field_simp; /-> this✝ : 0 < (c i).M;  this : 0 < (c (i + 1)).M  ⊢ (long) -/ ring
    --> h : ¬(0 < i + 1 ∧ i + 1 < n)
    --> ⊢ 2 * (c i).w (c i).b * 0 * ((c (i + 1)).av f - f (c i).b) - (c (i + 1)).M / 2 * 0 ^ 2 - 0 * (c (i + 1)).av f ^ 2 = 2 * (c i).w (c i).b * 0 * ((c i).av f - f (c i).b) + (c i).M / 2 * 0 ^ 2 + 0 * …
    · simp
  rw [this]; simp only [T]; /-> ⊢ … ≤ 2 * (c i).w (c i).b * p (i + 1) * ((c i).av f - f (c i).b) + (c i).M / 2 * p (i + 1) ^ 2 + K (i + 1) * ((c i).av f ^ 2 - 2 * (c i).av f * (c (i + 1)).av f) - (2 * (c i).w (c i).a * p i * ((c i).av f - f (c i).a) - (c i).M / 2 * p i ^ 2 - K i * (c i).av f ^ 2) -/ linarith
def A2 (c d : Cell) (u : ℝ → ℝ → ℝ) := c.av fun z => d.av (u z)
@[fun_prop] lemma A2c (c d) {X : Type} [TopologicalSpace X] {f : X → ℝ → ℝ → ℝ} (h : Continuous fun p : X × ℝ × ℝ => f p.1 p.2.1 p.2.2) : Continuous fun x => A2 c d (f x) :=
  c.avc (d.avc (h.comp (f := fun p : (X × ℝ) × ℝ => (p.1.1,p.1.2,p.2)) (by fun_prop)))
section
variable {c d : Cell} {u v w : ℝ → ℝ → ℝ}
lemma A2le (o : c.ok) (p : d.ok) (e : ∀ z r, c.a<z → z<c.b → d.a<r → r<d.b → u z r≤ v z r) (h : Continuous (fun p : ℝ × ℝ => u p.1 p.2) := by fun_prop) (k : Continuous (fun p : ℝ × ℝ => v p.1 p.2) := by fun_prop) : A2 c d u≤A2 c d v :=
  o.le fun z a b => p.le fun r => e z r a b
lemma A2add (h : Continuous (fun p : ℝ × ℝ => u p.1 p.2)) (k : Continuous (fun p : ℝ × ℝ => v p.1 p.2)) : A2 c d (fun z r => u z r+v z r)=A2 c d u+A2 c d v := by
  simp (disch := fun_prop) only [A2,Cell.add]
lemma A2mul (k : ℝ) : A2 c d (fun z r => k*u z r)=k*A2 c d u := by simp only [A2,Cell.mul]
lemma A2k (o : c.ok) (p : d.ok) (k : ℝ) : A2 c d (fun _ _ => k)=k := by simp only [A2,o.const,p.const]
lemma A2j (o : c.ok) (p : d.ok) (h : Continuous (fun p : ℝ × ℝ => u p.1 p.2)) : c.av (fun z => d.av (u z)^2) ≤ A2 c d fun z r => u z r^2 := o.le fun z _ _ => p.jen (by fun_prop)
lemma A2p (o : c.ok) (p : d.ok) (h : Continuous (fun p : ℝ × ℝ => u p.1 p.2)) (k : Continuous (fun p : ℝ × ℝ => v p.1 p.2)) (l : Continuous (fun p : ℝ × ℝ => w p.1 p.2))
    (dz : ∀ z r, HasDerivAt (fun z => u z r) (v z r) z) (dr : ∀ z r, HasDerivAt (u z) (w z r) r) :
    0.0014/max c.kap d.kap*(A2 c d (fun z r => u z r^2)-A2 c d u^2) ≤ 0.0014*(A2 c d (fun z r => v z r^2)+A2 c d (fun z r => w z r^2)) := by
  have a := o.le fun z _ _ => p.poin (dr z)
  --> a : (c.av fun z => d.av fun x => u z x ^ 2) ≤ c.av fun z => d.av (u z) ^ 2 + d.kap * d.av fun x => w z x ^ 2
  simp (disch := fun_prop) only [Cell.add,Cell.mul] at a
  --> a : … ≤ (c.av fun x => d.av (u x) ^ 2) + d.kap * c.av fun x => d.av fun x_1 => w x x_1 ^ 2
  have b := o.poin fun z => d.der dz z
  --> b : (c.av fun x => d.av (u x) ^ 2) ≤ (c.av fun x => d.av (u x)) ^ 2 + c.kap * c.av fun x => d.av (v x) ^ 2
  have k0 : 0<c.kap := by have := o.pos; have := o.wb; have := sub_pos.2 o.l; unfold Cell.kap; /-> this✝¹ : 0 < c.M;  this✝ : 0 < c.w c.b;  this : 0 < c.b - c.a  ⊢ 0 < c.w c.b * (c.b - c.a) ^ 3 / (8 * c.M) -/ positivity
  have v0 := A2le o p fun z r _ _ _ _ => sq_nonneg (v z r)
  --> v0 : (A2 c d fun z r => 0) ≤ A2 c d fun z r => v z r ^ 2
  have w0 := A2le o p fun z r _ _ _ _ => sq_nonneg (w z r)
  --> w0 : (A2 c d fun z r => 0) ≤ A2 c d fun z r => w z r ^ 2
  rw [A2k o p] at v0 w0
  --> v0 : 0 ≤ A2 c d fun z r => v z r ^ 2;  w0 : 0 ≤ A2 c d fun z r => w z r ^ 2
  have x := mul_le_mul_of_nonneg_left (A2j o p k) k0.le
  --> x : (c.kap * c.av fun z => d.av (v z) ^ 2) ≤ c.kap * A2 c d fun z r => v z r ^ 2
  have y := mul_le_mul_of_nonneg_right (le_max_left c.kap d.kap) v0
  --> y : (c.kap * A2 c d fun z r => v z r ^ 2) ≤ max c.kap d.kap * A2 c d fun z r => v z r ^ 2
  have z := mul_le_mul_of_nonneg_right (le_max_right c.kap d.kap) w0
  --> z : (d.kap * A2 c d fun z r => w z r ^ 2) ≤ max c.kap d.kap * A2 c d fun z r => w z r ^ 2
  rw [div_mul_eq_mul_div,div_le_iff₀ (lt_max_of_lt_left k0)]
  --> ⊢ 14e-4 * … ≤ … * max c.kap d.kap
  unfold A2 at *; linarith
lemma A2v (o : c.ok) (p : d.ok) (h : Continuous (fun p : ℝ × ℝ => u p.1 p.2)) (k : Continuous (fun p : ℝ × ℝ => v p.1 p.2)) (l : Continuous (fun p : ℝ × ℝ => w p.1 p.2))
    (al O P : ℝ) (pos : 0<P+al-O) (w0 : A2 c d w=0) (e : ∀ z r, c.a<z → z<c.b → d.a<r → r<d.b → |w z r|≤O ∧ al+w z r≤ v z r) :
    (al-O^2/(P+al-O))*A2 c d u^2 ≤ A2 c d (fun z r => v z r*u z r^2)+P*(A2 c d (fun z r => u z r^2)-A2 c d u^2) := by
  generalize hU : A2 c d u=U
  --> U : ℝ;  hU : A2 c d u = U
  --> ⊢ (al - O ^ 2 / (P + al - O)) * U ^ 2 ≤ … + P * ((A2 c d fun z r => u z r ^ 2) - U ^ 2)
  have q : O^2/(P+al-O)*(P+al-O)=O^2 := by field_simp
  generalize O^2/(P+al-O)=K at *
  --> K : ℝ;  q : K * (P + al - O) = O ^ 2
  --> ⊢ (al - K) * U ^ 2 ≤ (A2 c d fun z r => v z r * u z r ^ 2) + P * ((A2 c d fun z r => u z r ^ 2) - U ^ 2)
  have := A2le o p (u := fun z r => 2*(al+P)*U*u z r+U^2*w z r) (v := fun z r => v z r*u z r^2+P*u z r^2+(P+al+K)*U^2) fun z r a b c d => by
    --> o : c✝.ok;  p : d✝.ok;  w0 : A2 c✝ d✝ w = 0
    --> e : ∀ (z r : ℝ), c✝.a < z → z < c✝.b → d✝.a < r → r < d✝.b → |w z r| ≤ O ∧ al + w z r ≤ v z r
    --> hU : A2 c✝ d✝ u = U;  z r : ℝ;  a : c✝.a < z;  b : z < c✝.b;  c : d✝.a < r;  d : r < d✝.b
    --> ⊢ 2 * (al + P) * U * u z r + U ^ 2 * w z r ≤ v z r * u z r ^ 2 + P * u z r ^ 2 + (P + al + K) * U ^ 2
    obtain ⟨a,b⟩ := e z r a b c d
    --> a : |w z r| ≤ O;  b : al + w z r ≤ v z r
    rw [abs_le] at a
    --> a : -O ≤ w z r ∧ w z r ≤ O
    have : 0≤(P+al-O)*(u z r-U)^2+2*w z r*U*(u z r-U)+K*U^2 := by
      refine le_of_mul_le_mul_left ?_ pos
      --> ⊢ (P + al - O) * 0 ≤ (P + al - O) * ((P + al - O) * (u z r - U) ^ 2 + 2 * w z r * U * (u z r - U) + K * U ^ 2)
      linear_combination sq_nonneg ((P+al-O)*(u z r-U)+w z r*U)+U^2*sq_le_sq' a.1 a.2-U^2*q
    linear_combination this+u z r^2*b+(u z r-U)^2*a.1
  --> this : (A2 c d fun z r => 2 * (al + P) * U * u z r + U ^ 2 * w z r) ≤ A2 c d fun z r => v z r * u z r ^ 2 + P * u z r ^ 2 + (P + al + K) * U ^ 2
  simp (disch := fun_prop) only [A2add,A2mul,A2k o p,w0,hU] at this
  --> this : 2 * (al + P) * U * U + U ^ 2 * 0 ≤ ((A2 c d fun z r => v z r * u z r ^ 2) + P * A2 c d fun z r => u z r ^ 2) + (P + al + K) * U ^ 2
  linarith
end
def TH : Cell := ⟨-π,π,0,1⟩
lemma THok : TH.ok := by constructor <;> simp [TH,Cell.w,pi_pos]
lemma THint (f : ℝ → ℝ) : ∫ x in -π..π, f x=2*π*TH.av f := by
  have := THok.int f
  --> this : ∫ (x : ℝ) in TH.a..TH.b, TH.w x * f x = TH.M * TH.av f
  generalize TH.av f=a at *
  --> a : ℝ;  this : ∫ (x : ℝ) in TH.a..TH.b, TH.w x * f x = TH.M * a
  --> ⊢ ∫ (x : ℝ) in -π..π, f x = 2 * π * a
  simp [TH,Cell.w,Cell.M] at this; /-> this : ∫ (x : ℝ) in -π..π, f x = (π + π) * (1 + 1) / 2 * a -/ linarith
def fa (n : ℤ) (f : ℝ → ℝ) := TH.av fun x => cos (n*x)*f x
def fb (n : ℤ) (f : ℝ → ℝ) := TH.av fun x => sin (n*x)*f x
lemma pars {f : ℝ → ℝ} (h : Continuous f) : HasSum (fun n => fa n f^2+fb n f^2) (TH.av fun x => f x^2) := by
  have l : -π<π := THok.l
  have H := hasSum_sq_fourierCoeffOn l (f := fun x => (f x : ℂ)) ((memLp_two_iff_integrable_sq_norm (Continuous.aestronglyMeasurable (by fun_prop))).2 (Continuous.integrableOn_Ioc (by fun_prop)))
  --> H : HasSum (fun i => ‖fourierCoeffOn l (fun x => ↑(f x)) i‖ ^ 2) ((π - -π)⁻¹ • ∫ (x : ℝ) in -π..π, ‖↑(f x)‖ ^ 2)
  have e n : fourierCoeffOn l (fun x => (f x : ℂ)) n = (fa n f : ℂ)+(-fb n f : ℝ)*Complex.I := by
    rw [fourierCoeffOn_eq_integral,intervalIntegral.integral_congr (g := fun x => ((cos (n*x)*f x : ℝ) : ℂ)-(sin (n*x)*f x : ℝ)*Complex.I)]
    --> ⊢ (1 / (π - -π)) • ∫ (x : ℝ) in -π..π, ↑(cos (↑n * x) * f x) - ↑(sin (↑n * x) * f x) * Complex.I = ↑(fa n f) + ↑(-fb n f) * Complex.I
    · rw [intervalIntegral.integral_sub (by cII) (by cII),intervalIntegral.integral_mul_const,intervalIntegral.integral_ofReal,intervalIntegral.integral_ofReal,THint,THint]
      --> ⊢ (1 / (π - -π)) • (↑(2 * π * TH.av fun x => cos (↑n * x) * f x) - ↑(2 * π * TH.av fun x => sin (↑n * x) * f x) * Complex.I) = ↑(fa n f) + ↑(-fb n f) * Complex.I
      simp [fa,fb]; field_simp; /-> ⊢ 2 * (↑(TH.av fun x => cos (↑n * x) * f x) - ↑(TH.av fun x => sin (↑n * x) * f x) * Complex.I) = (1 + 1) * (↑(TH.av fun x => cos (↑n * x) * f x) + -(↑(TH.av fun x => sin (↑n * x) * f x) * Complex.I)) -/ ring
    --> ⊢ Set.EqOn (fun x => (fourier (-n)) ↑x • ↑(f x)) (fun x => ↑(cos (↑n * x) * f x) - ↑(sin (↑n * x) * f x) * Complex.I) (Set.uIcc (-π) π)
    · intro x _
      --> x : ℝ;  a✝ : x ∈ Set.uIcc (-π) π
      --> ⊢ (fun x => (fourier (-n)) ↑x • ↑(f x)) x = (fun x => ↑(cos (↑n * x) * f x) - ↑(sin (↑n * x) * f x) * Complex.I) x
      simp only [fourier_coe_apply]
      --> ⊢ Complex.exp (2 * ↑π * Complex.I * ↑(-n) * ↑x / ↑(π - -π)) • ↑(f x) = …
      rw [show 2*(π:ℂ)*Complex.I*(-n:ℤ)*x/(π- -π:ℝ)=(-(n*x))*Complex.I by push_cast; field_simp; ring,Complex.exp_mul_I]
      --> ⊢ (Complex.cos (-(↑n * ↑x)) + Complex.sin (-(↑n * ↑x)) * Complex.I) • ↑(f x) = …
      simp; /-> ⊢ (Complex.cos (↑n * ↑x) + -(Complex.sin (↑n * ↑x) * Complex.I)) * ↑(f x) = Complex.cos (↑n * ↑x) * ↑(f x) - Complex.sin (↑n * ↑x) * ↑(f x) * Complex.I -/ ring
  simp only [e,Complex.sq_norm,Complex.normSq_add_mul_I,neg_sq,Complex.normSq_ofReal,← sq,THint,smul_eq_mul] at H
  --> H : HasSum (fun i => fa i f ^ 2 + fb i f ^ 2) ((π - -π)⁻¹ * (2 * π * TH.av fun x => f x ^ 2))
  rwa [show π- -π=2*π by ring,inv_mul_cancel_left₀ (by positivity)] at H
lemma pars2 {f g : ℝ → ℝ} (h : Continuous f) (k : Continuous g) : HasSum (fun n => fa n f*fa n g+fb n f*fb n g) (TH.av fun x => f x*g x) := by
  have H := (((pars (f := fun x => f x+g x) (h.add k)).sub (pars h)).sub (pars k)).div_const 2
  --> H : HasSum (fun i => ((fa i fun x => f x + g x) ^ 2 + (fb i fun x => f x + g x) ^ 2 - (fa i f ^ 2 + fb i f ^ 2) - (fa i g ^ 2 + fb i g ^ 2)) / 2) ((((TH.av fun x => (f x + g x) ^ 2) - TH.av fun x => f x ^ 2) - TH.av fun x => g x ^ 2) / 2)
  convert H using 1
  --> ⊢ instAddCommMonoid = Field.toSemifield.toDivisionSemiring.toAddCommMonoid
  all_goals first | rfl | skip
  --> ⊢ … = fun i => ((fa i fun x => f x + g x) ^ 2 + (fb i fun x => f x + g x) ^ 2 - (fa i f ^ 2 + fb i f ^ 2) - (fa i g ^ 2 + fb i g ^ 2)) / 2
  · ext n; simp (disch := fun_prop) only [fa,fb,mul_add,Cell.add]; /-> n : ℤ  ⊢ (long) -/ ring
  --> ⊢ (TH.av fun x => f x * g x) = (((TH.av fun x => (f x + g x) ^ 2) - TH.av fun x => f x ^ 2) - TH.av fun x => g x ^ 2) / 2
  · simp (disch := fun_prop) only [add_sq,mul_assoc,Cell.add,Cell.mul]; /-> ⊢ (TH.av fun x => f x * g x) = (((((TH.av fun x => f x ^ 2) + 2 * TH.av fun x => f x * g x) + TH.av fun x => g x ^ 2) - TH.av fun x => f x ^ 2) - TH.av fun x => g x ^ 2) / 2 -/ ring
lemma pars3 {f g : ℝ → ℝ} (h : Continuous f) (k : Continuous g) (d : ∀ x, HasDerivAt f (g x) x) (p : f (-π)=f π) : HasSum (fun n : ℤ => (n:ℝ)^2*(fa n f^2+fb n f^2)) (TH.av fun x => g x^2) := by
  refine (pars k).congr_fun fun n => ?_
  --> n : ℤ  ⊢ ↑n ^ 2 * (fa n f ^ 2 + fb n f ^ 2) = fa n g ^ 2 + fb n g ^ 2
  have a := Jftc (-π) π (g := fun x => cos (n*x)*g x+(-n)*(sin (n*x)*f x)) fun x => (((hasDerivAt_id' x).const_mul (n:ℝ)).cos.fun_mul (d x)).congr_deriv (by ring)
  --> a : ∫ (x : ℝ) in -π..π, cos (↑n * x) * g x + -↑n * (sin (↑n * x) * f x) = cos (↑n * π) * f π - cos (↑n * -π) * f (-π)
  have b := Jftc (-π) π (g := fun x => sin (n*x)*g x+n*(cos (n*x)*f x)) fun x => (((hasDerivAt_id' x).const_mul (n:ℝ)).sin.fun_mul (d x)).congr_deriv (by ring)
  --> b : ∫ (x : ℝ) in -π..π, sin (↑n * x) * g x + ↑n * (cos (↑n * x) * f x) = sin (↑n * π) * f π - sin (↑n * -π) * f (-π)
  rw [THint,TH.add (by fun_prop) (by fun_prop),Cell.mul] at a b
  --> a : 2 * π * ((TH.av fun x => cos (↑n * x) * g x) + -↑n * TH.av fun x => sin (↑n * x) * f x) = …
  --> b : 2 * π * ((TH.av fun x => sin (↑n * x) * g x) + ↑n * TH.av fun x => cos (↑n * x) * f x) = …
  simp [p] at a b
  --> a : (TH.av fun x => cos (↑n * x) * g x) + -(↑n * TH.av fun x => sin (↑n * x) * f x) = 0
  --> b : ((TH.av fun x => sin (↑n * x) * g x) + ↑n * TH.av fun x => cos (↑n * x) * f x) = 0
  unfold fa fb; rw [eq_neg_of_add_eq_zero_left a,eq_neg_of_add_eq_zero_left b]; /-> ⊢ ↑n ^ 2 * ((TH.av fun x => cos (↑n * x) * f x) ^ 2 + (TH.av fun x => sin (↑n * x) * f x) ^ 2) = (- -(↑n * TH.av fun x => sin (↑n * x) * f x)) ^ 2 + (-(↑n * TH.av fun x => cos (↑n * x) * f x)) ^ 2 -/ ring
lemma Cell.sum (c : Cell) (s : Finset ℕ) {f : ℕ → ℝ → ℝ} (h : ∀ i, Continuous (f i)) : c.av (fun x => ∑ i ∈ s, f i x)=∑ i ∈ s, c.av (f i) := by
  simp only [Cell.av,mul_sum]; /-> ⊢ (∫ (x : ℝ) in c.a..c.b, ∑ i ∈ s, c.w x * f i x) / c.M = ∑ i ∈ s, (∫ (x : ℝ) in c.a..c.b, c.w x * f i x) / c.M -/ rw [intervalIntegral.integral_finset_sum fun i _ => by cII,sum_div]

def QF (n : ℕ) (M : ℕ → ℕ → ℝ) (x : ℕ → ℝ) := ∑ a ∈ range n, ∑ b ∈ range n, x a*M a b*x b
def cat (n : ℕ) (x y : ℕ → ℝ) (a : ℕ) := if a<n then x a else y (a-n)
def QQ (t m : ℕ) (x : ℕ → ℕ → ℝ) := ∑ j ∈ range (nz t), ∑ i ∈ range (nr t), (cD t m j i*(x j i*x j i)+cA t j i*(x j i*x j (i+1))+cC t j i*(x j i*x (j+1) i))
def GX (t m k : ℕ) (x : ℕ → ℕ → ℝ) := ∑ j ∈ range (nz t), ∑ i ∈ range (nr t), cG t m k j i*x j i
lemma sra (n m : ℕ) (f : ℕ → ℝ) : ∑ i ∈ range (n+m), f i = ∑ i : Fin n, f i+∑ i : Fin m, f (n+i) := by rw [sum_range_add,sum_range,sum_range]
lemma disc (F : Facts) {t m} (ht : t<2) (hm : m<3) (x) : 0≤QQ t m x+∑ k ∈ range rk, GX t m k x^2 := by
  have n0 := (F.2.2.2.1 t ht).1
  --> n0 : 0 < nz t
  let y j k := ∑ l ∈ range j, ∑ i ∈ range (nr t), cG t m k l i*x l i
  let z j := cat rk (y j) (fun i => if j<nz t then x j i else 0)
  let T j := QF (wd t) (SS t m j) (z j)
  have H : T (nz t)-T 0 = -∑ k ∈ range rk, GX t m k x^2 := by
    simp only [T,QF,SS,n0.ne',if_true,if_false,mul_ite,ite_mul,mul_zero,zero_mul,sum_ite_eq']
    --> ⊢ ((∑ x ∈ range (wd t), if x ∈ range (wd t) then z (nz t) x * -1 * z (nz t) x else 0) - ∑ x ∈ range (wd t), if x ∈ range (wd t) then if x < rk then z 0 x * 100000000 * z 0 x else 0 else 0) = -∑ k ∈ range rk, GX t m k x ^ 2
    simp only [sum_ite_mem,inter_self,wd,sra]
    rw [sum_range]; /-> ⊢ ((∑ i, if ↑i ∈ range (rk + nr t) then z (nz t) ↑i * -1 * z (nz t) ↑i else 0) + ∑ i, if rk + ↑i ∈ range (rk + nr t) then z (nz t) (rk + ↑i) * -1 * z (nz t) (rk + ↑i) else 0) - ((∑ i, if ↑i ∈ range (rk + nr t) then if ↑i < rk then z 0 ↑i * 100000000 * z 0 ↑i else 0 else 0) + ∑ i, if rk + ↑i ∈ range (rk + nr t) then if rk + ↑i < rk then z 0 (rk + ↑i) * 100000000 * z 0 (rk + ↑i) else 0 else 0) = -∑ i, GX t m (↑i) x ^ 2 -/ simp [z,cat,y,GX,sq,show ∀ a : Fin rk, a.val<rk+nr t from fun a => by omega]
  suffices T (nz t)-T 0≤QQ t m x by linarith
  rw [← sum_range_sub]; refine sum_le_sum fun j hj => ?_
  --> j : ℕ;  hj : j ∈ range (nz t)
  --> ⊢ T (j + 1) - T j ≤ ∑ i ∈ range (nr t), (cD t m j i * (x j i * x j i) + cA t j i * (x j i * x j (i + 1)) + cC t j i * (x j i * x (j + 1) i))
  rw [mem_range] at hj
  --> hj : j < nz t
  let v := cat (wd t) (z j) (z (j+1))
  have P := F.2.2.2.2.2.2.1 t ht m hm j hj v
  have w : rk+nr t=wd t := rfl
  have l1 (a : Fin rk) : a.val<wd t := by omega
  have l2 (a : Fin (nr t)) : rk+a.val<wd t := by omega
  have A : QF (wd t+wd t) (blk t m j) v=T j-T (j+1) := by
    simp only [QF,T,sra (wd t) (wd t)]; /-> ⊢ ∑ i, (∑ i_1, v ↑i * blk t m j ↑i ↑i_1 * v ↑i_1 + ∑ i_1, v ↑i * blk t m j (↑i) (wd t + ↑i_1) * v (wd t + ↑i_1)) + ∑ i, (∑ i_1, v (wd t + ↑i) * blk t m j (wd t + ↑i) ↑i_1 * v ↑i_1 + ∑ i_1, v (wd t + ↑i) * blk t m j (wd t + ↑i) (wd t + ↑i_1) * v (wd t + ↑i_1)) = ∑ a ∈ range (wd t), ∑ b ∈ range (wd t), z j a * SS t m j a b * z j b - ∑ a ∈ range (wd t), ∑ b ∈ range (wd t), z (j + 1) a * SS t m (j + 1) a b * z (j + 1) b -/ simp [v,cat,blk,sum_range,sub_eq_add_neg]
  have B : QF (wd t+wd t) (gram t m j) v=0 := by
    refine sum_eq_zero fun a _ => ?_
    --> a : ℕ;  x✝ : a ∈ range (wd t + wd t)  ⊢ ∑ b ∈ range (wd t + wd t), v a * gram t m j a b * v b = 0
    have ge a b : gram t m j a b=100000000*∑ k ∈ range rk, pen t m j k a*pen t m j k b := by
      have z k c (h : k<rk) (g : rk+nr t+rk ≤ c) : pen t m j k c=0 := by rw [pen,if_neg (by omega),if_neg (by omega)]
      unfold gram; split_ifs with h
      swap; /-> h : ¬rk + nr t + rk ≤ max a b  ⊢ … = 100000000 * ∑ k ∈ range rk, pen t m j k a * pen t m j k b -/ rfl
      --> h : rk + nr t + rk ≤ max a b  ⊢ 0 = 100000000 * ∑ k ∈ range rk, pen t m j k a * pen t m j k b
      rw [sum_eq_zero,mul_zero]; intro k hk
      --> k : ℕ;  hk : k ∈ range rk  ⊢ pen t m j k a * pen t m j k b = 0
      rcases le_max_iff.1 h with h|h <;> simp [z k _ (mem_range.1 hk) h]
    simp only [ge,mul_sum,sum_mul]; rw [sum_comm]; refine sum_eq_zero fun k hk => ?_
    --> k : ℕ;  hk : k ∈ range rk
    --> ⊢ ∑ x ∈ range (wd t + wd t), v a * (100000000 * (pen t m j k a * pen t m j k x)) * v x = 0
    simp only [mul_assoc,← mul_sum]
    --> ⊢ v a * (100000000 * (pen t m j k a * ∑ i ∈ range (wd t + wd t), pen t m j k i * v i)) = 0
    suffices ∑ b ∈ range (wd t+wd t), pen t m j k b*v b=0 by simp [this]
    rw [mem_range] at hk
    --> hk : k < rk
    have a : ∑ b ∈ range (wd t), pen t m j k (wd t+b)*v (wd t+b) = -y (j+1) k := by
      simp [pen,w]; /-> ⊢ (if k < wd t then -v (wd t + k) else 0) = -y (j + 1) k -/ simp [v,cat,z,hk,show k<wd t by omega]
    have b : ∑ b ∈ range (rk+nr t), pen t m j k b*v b = y j k+∑ i ∈ range (nr t), cG t m k j i*x j i := by
      have e (a : Fin rk) : a.val=k ↔ a=⟨k,hk⟩ := by simp [Fin.ext_iff]
      rw [sra,sum_range]; /-> ⊢ ∑ i, pen t m j k ↑i * v ↑i + ∑ i, pen t m j k (rk + ↑i) * v (rk + ↑i) = y j k + ∑ i, cG t m k j ↑i * x j ↑i -/ simp [pen,w,l1,l2,v,cat,z,hj,e]
    rw [sum_range_add,a,← w,b]; simp only [y,sum_range_succ]; /-> ⊢ ∑ l ∈ range j, ∑ i ∈ range (nr t), cG t m k l i * x l i + ∑ i ∈ range (nr t), cG t m k j i * x j i + -(∑ x_1 ∈ range j, ∑ i ∈ range (nr t), cG t m k x_1 i * x x_1 i + ∑ i ∈ range (nr t), cG t m k j i * x j i) = 0 -/ ring
  have C : QF (wd t+wd t) (row t m j) v=∑ i ∈ range (nr t), (cD t m j i*(x j i*x j i)+cA t j i*(x j i*x j (i+1))+cC t j i*(x j i*x (j+1) i)) := by
    have s (f : ℕ → ℝ) (a : ∀ i<rk, f i=0) (b : ∀ i, f (wd t+i)=0) : ∑ i ∈ range (wd t+wd t), f i=∑ i ∈ range (nr t), f (rk+i) := by
      rw [sum_range_add]; simp only [b]; rw [← w,sum_range_add,sum_eq_zero fun i h => a i (mem_range.1 h)]; /-> ⊢ 0 + ∑ x ∈ range (nr t), f (rk + x) + ∑ x ∈ range (rk + nr t), 0 = ∑ i ∈ range (nr t), f (rk + i) -/ simp
    rw [QF,s _ (fun i h => by simp [row,h]) (fun i => by simp [row,w])]
    --> ⊢ ∑ i ∈ range (nr t), ∑ b ∈ range (wd t + wd t), v (rk + i) * row t m j (rk + i) b * v b = …
    refine sum_congr rfl fun i hi => ?_
    --> i : ℕ;  hi : i ∈ range (nr t)  ⊢ … = … + cC t j i * (x j i * x (j + 1) i)
    rw [mem_range] at hi
    --> hi : i < nr t
    have a : rk+i<wd t := by omega
    simp only [row,w,a,if_true,show ¬rk+i<rk by omega,if_false,mul_add,add_mul,sum_add_distrib,mul_ite,ite_mul,mul_zero,zero_mul,sum_ite_eq',mem_range,Nat.add_sub_cancel_left]
    --> ⊢ (((if rk + i < wd t + wd t then v (rk + i) * cD t m j i * v (rk + i) else 0) + if rk + i + 1 < wd t + wd t then v (rk + i) * cA t j i * v (rk + i + 1) else 0) + if wd t + (rk + i) < wd t + wd t then v (rk + i) * cC t j i * v (wd t + (rk + i)) else 0) = …
    rw [if_pos (by omega),if_pos (by omega),if_pos (by omega),show v (rk+i)=x j i by simp [v,cat,z,a,hj]]
    --> ⊢ x j i * cD t m j i * x j i + x j i * cA t j i * v (rk + i + 1) + x j i * cC t j i * v (wd t + (rk + i)) = …
    congr 1; congr 1
    --> ⊢ x j i * cD t m j i * x j i = cD t m j i * (x j i * x j i)
    · ring
    --> ⊢ x j i * cA t j i * v (rk + i + 1) = cA t j i * (x j i * x j (i + 1))
    · by_cases h : i+1<nr t
      --> h : i + 1 < nr t
      · simp [v,cat,z,hj,add_assoc,← w,h]; /-> ⊢ x j i * cA t j i * x j (i + 1) = cA t j i * (x j i * x j (i + 1)) -/ ring
      --> h : ¬i + 1 < nr t
      · simp [cA,kr,h]
    --> ⊢ x j i * cC t j i * v (wd t + (rk + i)) = cC t j i * (x j i * x (j + 1) i)
    · by_cases h : j+1<nz t
      --> h : j + 1 < nz t
      · simp [v,cat,z,h]; /-> ⊢ x j i * cC t j i * x (j + 1) i = cC t j i * (x j i * x (j + 1) i) -/ ring
      --> h : ¬j + 1 < nz t
      · simp [cC,kz,h]
  simp only [mul_add,add_mul,sum_add_distrib] at P
  unfold QF at A B C; /-> A : ∑ a ∈ range (wd t + wd t), ∑ b ∈ range (wd t + wd t), v a * blk t m j a b * v b = T j - T (j + 1);  B : ∑ a ∈ range (wd t + wd t), ∑ b ∈ range (wd t + wd t), v a * gram t m j a b * v b = 0;  C : ∑ a ∈ range (wd t + wd t), ∑ b ∈ range (wd t + wd t), v a * row t m j a b * v b = … -/ linarith
def cyl (θ z r : ℝ) : Space := (r*cos θ)•ee 0+(r*sin θ)•ee 1+z•ee 2
lemma cyle (θ z r) : cyl θ z r= !₂[r*cos θ,r*sin θ,z] := by ext k; /-> k : Fin 3  ⊢ (cyl θ z r).ofLp k = !₂[r * cos θ, r * sin θ, z].ofLp k -/ fin_cases k <;> simp [cyl,ee]
@[fun_prop] lemma cylc {X : Type} [TopologicalSpace X] {a b c : X → ℝ} (h : Continuous a) (k : Continuous b) (l : Continuous c) : Continuous fun x => cyl (a x) (b x) (c x) := by unfold cyl; /-> ⊢ Continuous fun x => (c x * cos (a x)) • ee 0 + (c x * sin (a x)) • ee 1 + b x • ee 2 -/ fun_prop
abbrev NU : Measure (ℝ × ℝ × ℝ) := (volume.restrict (Set.Ioo (-π) π)).prod (volume.prod (volume.restrict (Set.Ioi 0)))
lemma NUae : ∀ᵐ p ∂NU, p.1 ∈ Set.Ioo (-π) π ∧ 0<p.2.2 :=
  (Measure.quasiMeasurePreserving_fst.ae (ae_restrict_mem measurableSet_Ioo)).and (Measure.quasiMeasurePreserving_snd.ae (Measure.quasiMeasurePreserving_snd.ae (ae_restrict_mem measurableSet_Ioi)))
lemma cylm : Measurable fun p : ℝ × ℝ × ℝ => cyl p.1 p.2.1 p.2.2 := Continuous.measurable (by fun_prop)
lemma cylmap : (NU.withDensity fun p => ENNReal.ofReal p.2.2).map (fun p => cyl p.1 p.2.1 p.2.2)=volume := by
  refine Measure.ext_of_lintegral _ fun f hf => ?_
  --> f : Space → ENNReal;  hf : Measurable f  ⊢ ∫⁻ (a : Space), f a ∂… = ∫⁻ (a : Space), f a ∂volume
  have m := (PiLp.volume_preserving_toLp (Fin 3)).comp ((volume_preserving_piFinSuccAbove (fun _ : Fin 3 => ℝ) 2).symm.comp ((MeasurePreserving.id volume).prod (volume_preserving_finTwoArrow ℝ).symm))
  --> m : MeasurePreserving (WithLp.toLp 2 ∘ ⇑(MeasurableEquiv.piFinSuccAbove (fun x => ℝ) 2).symm ∘ Prod.map id ⇑MeasurableEquiv.finTwoArrow.symm) (volume.prod volume) volume
  have m : MeasurePreserving (fun p : ℝ × ℝ × ℝ => p.2.1•ee 0+p.2.2•ee 1+p.1•ee 2) (volume.prod volume) volume := by
    refine (congrArg (fun f => MeasurePreserving f _ _) ?_).mp m
    --> ⊢ WithLp.toLp 2 ∘ ⇑(MeasurableEquiv.piFinSuccAbove (fun x => ℝ) 2).symm ∘ Prod.map id ⇑MeasurableEquiv.finTwoArrow.symm = fun p => …
    ext p k; /-> p : ℝ × ℝ × ℝ;  k : Fin 3  ⊢ ((WithLp.toLp 2 ∘ …) p).ofLp k = (p.2.1 • ee 0 + p.2.2 • ee 1 + p.1 • ee 2).ofLp k -/ fin_cases k <;> simp [ee] <;> rfl
  rw [lintegral_map hf cylm,lintegral_withDensity_eq_lintegral_mul _ (by fun_prop) (by unfold cyl; fun_prop),← m.lintegral_comp hf]
  --> ⊢ ∫⁻ (a : ℝ × ℝ × ℝ), ((fun p => ENNReal.ofReal p.2.2) * fun a => f (cyl a.1 a.2.1 a.2.2)) a ∂NU = ∫⁻ (a : ℝ × ℝ × ℝ), f (a.2.1 • ee 0 + a.2.2 • ee 1 + a.1 • ee 2) ∂volume.prod volume
  simp only [Pi.mul_apply,cyl]
  --> ⊢ ∫⁻ (a : ℝ × ℝ × ℝ), ENNReal.ofReal a.2.2 * f ((a.2.2 * cos a.1) • ee 0 + (a.2.2 * sin a.1) • ee 1 + a.2.1 • ee 2) ∂NU = …
  rw [lintegral_prod_symm _ (by fun_prop),lintegral_prod _ (Measurable.aemeasurable (Measurable.lintegral_prod_left (by unfold Function.uncurry; fun_prop))),lintegral_prod _ (by fun_prop)]
  --> ⊢ ∫⁻ (x : ℝ), ∫⁻ (y : ℝ) in Set.Ioi 0, ∫⁻ (x_1 : ℝ) in Set.Ioo (-π) π, ENNReal.ofReal (x_1, x, y).2.2 * f (((x_1, x, y).2.2 * cos (x_1, x, y).1) • ee 0 + ((x_1, x, y).2.2 * sin (x_1, x, y).1) • ee 1 + (x_1, x, y).2.1 • ee 2) ∂volume = ∫⁻ (x : ℝ) (y : ℝ × ℝ), f ((x, y).2.1 • ee 0 + (x, y).2.2 • ee 1 + (x, y).1 • ee 2)
  refine lintegral_congr fun z => ?_
  --> z : ℝ
  --> ⊢ ∫⁻ (y : ℝ) in Set.Ioi 0, ∫⁻ (x : ℝ) in Set.Ioo (-π) π, ENNReal.ofReal (x, z, y).2.2 * f (((x, z, y).2.2 * cos (x, z, y).1) • ee 0 + ((x, z, y).2.2 * sin (x, z, y).1) • ee 1 + (x, z, y).2.1 • ee 2) ∂volume = ∫⁻ (y : ℝ × ℝ), f ((z, y).2.1 • ee 0 + (z, y).2.2 • ee 1 + (z, y).1 • ee 2)
  rw [← lintegral_comp_polarCoord_symm,polarCoord_target,Measure.volume_eq_prod,← Measure.prod_restrict]
  --> ⊢ … = ∫⁻ (p : ℝ × ℝ), ENNReal.ofReal p.1 • f ((z, ↑polarCoord.symm p).2.1 • ee 0 + (z, ↑polarCoord.symm p).2.2 • ee 1 + (z, ↑polarCoord.symm p).1 • ee 2) ∂(volume.restrict (Set.Ioi 0)).prod (volume.restrict (Set.Ioo (-π) π))
  simp only [polarCoord_symm_apply,smul_eq_mul]
  --> ⊢ ∫⁻ (y : ℝ) in Set.Ioi 0, ∫⁻ (x : ℝ) in Set.Ioo (-π) π, ENNReal.ofReal y * f ((y * cos x) • ee 0 + (y * sin x) • ee 1 + z • ee 2) ∂volume = ∫⁻ (p : ℝ × ℝ), ENNReal.ofReal p.1 * f ((p.1 * cos p.2) • ee 0 + (p.1 * sin p.2) • ee 1 + z • ee 2) ∂…
  rw [lintegral_prod _ (by fun_prop)]
lemma cylI {F : Space → ℝ} (h : AEStronglyMeasurable F volume) : (Integrable F ↔ Integrable (fun p => p.2.2*F (cyl p.1 p.2.1 p.2.2)) NU) ∧ ∫ x, F x=∫ p, p.2.2*F (cyl p.1 p.2.1 p.2.2) ∂NU := by
  have e : (fun p => (ENNReal.ofReal p.2.2).toReal•F (cyl p.1 p.2.1 p.2.2)) =ᵐ[NU] fun p => p.2.2*F (cyl p.1 p.2.1 p.2.2) := NUae.mono fun p h => by simp [h.2.le]
  rw [← cylmap] at h ⊢
  --> h : AEStronglyMeasurable F (Measure.map (fun p => cyl p.1 p.2.1 p.2.2) (NU.withDensity fun p => ENNReal.ofReal p.2.2))
  --> ⊢ (Integrable F (Measure.map (fun p => cyl p.1 p.2.1 p.2.2) (NU.withDensity fun p => ENNReal.ofReal p.2.2)) ↔ …) ∧ ∫ (x : Space), F x ∂Measure.map (fun p => cyl p.1 p.2.1 p.2.2) (NU.withDensity fun p => ENNReal.ofReal p.2.2) = …
  rw [integrable_map_measure h cylm.aemeasurable,integral_map cylm.aemeasurable h,integrable_withDensity_iff_integrable_smul' (by fun_prop) (by simp),integral_withDensity_eq_integral_toReal_smul (by fun_prop) (by simp)]
  --> ⊢ (Integrable (fun x => (ENNReal.ofReal x.2.2).toReal • (F ∘ fun p => cyl p.1 p.2.1 p.2.2) x) NU ↔ …) ∧ ∫ (x : ℝ × ℝ × ℝ), (ENNReal.ofReal x.2.2).toReal • F (cyl x.1 x.2.1 x.2.2) ∂NU = …
  exact ⟨integrable_congr e,integral_congr_ae e⟩
def ind (a b x : ℝ) : ℝ := if a<x ∧ x≤ b then 1 else 0
@[fun_prop] lemma indm (a b) : Measurable (ind a b) := Measurable.ite measurableSet_Ioc measurable_const measurable_const
lemma boxI {a b c d : ℝ} (l : a≤ b) (c0 : 0≤ c) (k : c≤ d) (H : ℝ → ℝ → ℝ → ℝ) (h : Continuous fun p : ℝ × ℝ × ℝ => H p.1 p.2.1 p.2.2) :
    Integrable (fun p => ind a b p.2.1*ind c d p.2.2*H p.1 p.2.1 p.2.2) NU ∧ ∫ p, ind a b p.2.1*ind c d p.2.2*H p.1 p.2.1 p.2.2 ∂NU=∫ θ in -π..π, ∫ z in a..b, ∫ r in c..d, H θ z r := by
  let S := (Set.univ : Set ℝ) ×ˢ Set.Ioc a b ×ˢ Set.Ioc c d
  have m : MeasurableSet S := .prod .univ (.prod measurableSet_Ioc measurableSet_Ioc)
  have e : (fun p : ℝ × ℝ × ℝ => ind a b p.2.1*ind c d p.2.2*H p.1 p.2.1 p.2.2)=S.indicator fun p => H p.1 p.2.1 p.2.2 := by
    ext p; simp only [ind,S,Set.indicator_apply,Set.mem_prod,Set.mem_univ,Set.mem_Ioc]; /-> p : ℝ × ℝ × ℝ  ⊢ ((if a < p.2.1 ∧ p.2.1 ≤ b then 1 else 0) * if c < p.2.2 ∧ p.2.2 ≤ d then 1 else 0) * H p.1 p.2.1 p.2.2 = if True ∧ (a < p.2.1 ∧ p.2.1 ≤ b) ∧ c < p.2.2 ∧ p.2.2 ≤ d then H p.1 p.2.1 p.2.2 else 0 -/ grind
  have r : NU.restrict S=(volume.restrict (Set.Icc (-π) π)).prod ((volume.restrict (Set.Icc a b)).prod (volume.restrict (Set.Icc c d))) := by
    simp only [S,NU]
    --> ⊢ ((volume.restrict (Set.Ioo (-π) π)).prod (volume.prod (volume.restrict (Set.Ioi 0)))).restrict (Set.univ ×ˢ Set.Ioc a b ×ˢ Set.Ioc c d) = …
    rw [← Measure.prod_restrict,← Measure.prod_restrict,Measure.restrict_univ,Measure.restrict_restrict_of_subset (s := Set.Ioc c d) (t := Set.Ioi 0) (fun x h => c0.trans_lt h.1),restrict_Ioo_eq_restrict_Icc,restrict_Ioc_eq_restrict_Icc,restrict_Ioc_eq_restrict_Icc]
  have I : Integrable (fun p => H p.1 p.2.1 p.2.2) (NU.restrict S) := by
    rw [r,Measure.prod_restrict,Measure.prod_restrict]; /-> ⊢ Integrable (fun p => H p.1 p.2.1 p.2.2) ((volume.prod (volume.prod volume)).restrict (Set.Icc (-π) π ×ˢ Set.Icc a b ×ˢ Set.Icc c d)) -/ exact h.continuousOn.integrableOn_compact (isCompact_Icc.prod (isCompact_Icc.prod isCompact_Icc))
  rw [e,integrable_indicator_iff m,integral_indicator m]; refine ⟨I,?_⟩
  --> ⊢ ∫ (x : ℝ × ℝ × ℝ) in S, H x.1 x.2.1 x.2.2 ∂NU = …
  rw [r] at I ⊢
  --> I : Integrable (fun p => H p.1 p.2.1 p.2.2) ((volume.restrict (Set.Icc (-π) π)).prod ((volume.restrict (Set.Icc a b)).prod (volume.restrict (Set.Icc c d))))
  --> ⊢ ∫ (x : ℝ × ℝ × ℝ), H x.1 x.2.1 x.2.2 ∂(volume.restrict (Set.Icc (-π) π)).prod ((volume.restrict (Set.Icc a b)).prod (volume.restrict (Set.Icc c d))) = …
  simp only [intervalIntegral.integral_of_le,l,k,neg_le_self pi_pos.le,← integral_Icc_eq_integral_Ioc]
  --> ⊢ … = ∫ (θ : ℝ) in Set.Icc (-π) π, ∫ (z : ℝ) in Set.Icc a b, ∫ (r : ℝ) in Set.Icc c d, H θ z r ∂volume ∂volume ∂volume
  rw [integral_prod _ I]; congr 1; ext θ; refine integral_prod _ ?_
  --> θ : ℝ  ⊢ Integrable (fun y => H (θ, y).1 (θ, y).2.1 (θ, y).2.2) …
  rw [Measure.prod_restrict]; /-> ⊢ Integrable … ((volume.prod volume).restrict (Set.Icc a b ×ˢ Set.Icc c d)) -/ exact (h.comp (Continuous.prodMk_right θ)).continuousOn.integrableOn_compact (isCompact_Icc.prod isCompact_Icc)
def ang (x : Space) := Complex.arg (x 0+x 1*Complex.I)
def rad (x : Space) := √(x 0^2+x 1^2)
@[fun_prop] lemma angm : Measurable ang := Complex.measurable_arg.comp (by fun_prop)
@[fun_prop] lemma radc : Continuous rad := by unfold rad; fun_prop
lemma radcyl (θ z) {r} (h : 0<r) : rad (cyl θ z r)=r := by simp [rad,cyle,mul_pow,← mul_add,h.le]
lemma zcyl (θ z r) : cyl θ z r 2=z := by simp [cyle]
lemma angcyl {θ} (z) {r} (k : θ ∈ Set.Ioo (-π) π) (h : 0<r) : ang (cyl θ z r)=θ := by
  refine Eq.trans ?_ (Complex.arg_mul_cos_add_sin_mul_I h ⟨k.1,k.2.le⟩)
  --> ⊢ ang (cyl θ z r) = (↑r * (Complex.cos ↑θ + Complex.sin ↑θ * Complex.I)).arg
  simp [ang,cyle,mul_add,mul_assoc]
lemma axd (x : Space) (c) : ‖x-ax c‖^2=rad x^2+(x 2-c)^2 := by rw [nsq,rad,sq_sqrt (by positivity)]; simp [ax]
lemma piece {a b c d : ℝ} (l : a≤ b) (c0 : 0≤ c) (k : c≤ d) {T : ℝ → ℝ} {f : Space → ℝ} (hT : Continuous T) (hf : Continuous f) :
    HI (fun x : Space => ind a b (x 2)*ind c d (rad x)*(T (ang x)*f x)) (∫ θ in -π..π, ∫ z in a..b, ∫ r in c..d, r*(T θ*f (cyl θ z r))) := by
  have B := boxI l c0 k (fun θ z r => r*(T θ*f (cyl θ z r))) (by fun_prop)
  --> B : Integrable (fun p => ind a b p.2.1 * ind c d p.2.2 * (p.2.2 * (T p.1 * f (cyl p.1 p.2.1 p.2.2)))) NU ∧ ∫ (p : ℝ × ℝ × ℝ), ind a b p.2.1 * ind c d p.2.2 * (p.2.2 * (T p.1 * f (cyl p.1 p.2.1 p.2.2))) ∂NU = ∫ (θ : ℝ) in -π..π, ∫ (z : ℝ) in a..b, ∫ (r : ℝ) in c..d, r * (T θ * f (cyl θ z r))
  have C := cylI (F := fun x : Space => ind a b (x 2)*ind c d (rad x)*(T (ang x)*f x)) (Measurable.aestronglyMeasurable (by fun_prop))
  refine ⟨C.1.2 (B.1.congr ?_),C.2.trans (Eq.trans (integral_congr_ae ?_) B.2)⟩
  --> ⊢ (fun p => ind a b p.2.1 * ind c d p.2.2 * (p.2.2 * (T p.1 * f (cyl p.1 p.2.1 p.2.2)))) =ᵐ[NU] fun p => p.2.2 * (ind a b ((cyl p.1 p.2.1 p.2.2).ofLp 2) * ind c d (rad (cyl p.1 p.2.1 p.2.2)) * (T (ang (cyl p.1 p.2.1 p.2.2)) * f (cyl p.1 p.2.1 p.2.2)))
  all_goals filter_upwards [NUae] with p h; rw [zcyl,radcyl _ _ h.2,angcyl _ h.1 h.2]; ring
def vs (t k : ℕ) (z r : ℝ) := ∑ l ∈ range ng, sc t l*ker (wid k+sw t l) (r^2+(z-sz t l)^2)-ker (wid k+wid k) 0/2
def vv (t : ℕ) (z r : ℝ) := (range 250).sup' ⟨0,by simp⟩ fun k => vs t k z r
@[fun_prop] lemma vvc (t) {X : Type} [TopologicalSpace X] {a b : X → ℝ} (h : Continuous a) (k : Continuous b) : Continuous fun x => vv t (a x) (b x) :=
  Continuous.finset_sup'_apply _ fun k _ => by unfold vs; /-> ⊢ Continuous fun x => ∑ l ∈ range ng, sc t l * ker (wid k + sw t l) (b x ^ 2 + (a x - sz t l) ^ 2) - ker (wid k + wid k) 0 / 2 -/ fun_prop
lemma vvle (t z r) {k} (h : k<250) : vs t k z r≤ vv t z r := le_sup' (fun k => vs t k z r) (mem_range.2 h)
lemma vvex (t z r) : ∃ k, vv t z r=vs t k z r := (exists_mem_eq_sup' _ _).imp fun _ h => h.2
attribute [irreducible] vv
lemma softp {u} (h : 0≤ u) : 0<soft u := by unfold soft; /-> ⊢ 0 < √(u + 1e-13 ^ 2) -/ positivity
lemma soft2 {u} (h : 0≤ u) : soft u^2=u+0.0000000000001^2 := sq_sqrt (by positivity)
def WW (t : ℕ) (z r : ℝ) := vv t z r-∑ n ∈ range 4, ch t n*(1/soft (r^2+(z-pos n)^2))-mu t
@[fun_prop] lemma WWc (t) {X : Type} [TopologicalSpace X] {a b : X → ℝ} (h : Continuous a) (k : Continuous b) : Continuous fun x => WW t (a x) (b x) :=
  ((vvc t h k).sub (continuous_finset_sum _ fun n _ => continuous_const.mul (continuous_const.div (by unfold soft; fun_prop) fun x => (softp (by positivity)).ne'))).sub continuous_const
lemma WWout (t z r) (m : mu t≤ -0.004) (h : 10000≤ r ∨ z≤ -10010 ∨ 10010≤ z) : (∀ k<ng, 0≤ sc t k ∧ 0<sw t k) → 0≤WW t z r := by
  intro s
  --> s : ∀ k < ng, 0 ≤ sc t k ∧ 0 < sw t k
  have w : 55000≤ wid 249 := by
    have : (2.7:ℝ)^11≤ exp 1^11 := by gcongr; /-> ⊢ 2.7 ≤ rexp 1 -/ linarith [exp_one_gt_d9]
    rw [← exp_nat_mul] at this
    --> this : 2.7 ^ 11 ≤ rexp (↑11 * 1)
    exact le_trans (by norm_num) (this.trans (exp_le_exp.2 (by norm_num)))
  have a := vvle t z r (k := 249) (by simp)
  --> a : vs t 249 z r ≤ vv t z r
  have b : 0≤∑ l ∈ range ng, sc t l*ker (wid 249+sw t l) (r^2+(z-sz t l)^2) := sum_nonneg fun l h => mul_nonneg (s l (mem_range.1 h)).1 (kerpos (by linarith [(s l (mem_range.1 h)).2]) _).le
  have c : ker (wid 249+wid 249) 0≤2/550 := by
    rw [ker,bo0e,zero_div,show boys 0 0=1 by simp [boys],mul_one]; gcongr
    --> ⊢ 550 ≤ √(π * (wid 249 + wid 249))
    exact le_sqrt_of_sq_le (by nlinarith [pi_gt_three])
  have d n : ch t n*(1/soft (r^2+(z-pos n)^2)) ≤ max (ch t n) 0*(1/10000) := by
    refine mul_le_mul (le_max_left _ _) ?_ (by unfold soft; positivity) (le_max_right _ _)
    --> ⊢ 1 / soft (r ^ 2 + (z - pos n) ^ 2) ≤ 1 / 10000
    gcongr
    --> ⊢ 10000 ≤ soft (r ^ 2 + (z - pos n) ^ 2)
    have : -10≤ pos n ∧ pos n≤10 := by unfold pos; /-> ⊢ (-10 ≤ if n = 0 then -5.657 else if n = 1 then -1.921 else if n = 2 then 2.648 else 0.43) ∧ (if n = 0 then -5.657 else if n = 1 then -1.921 else if n = 2 then 2.648 else 0.43) ≤ 10 -/ split_ifs <;> norm_num
    refine le_sqrt_of_sq_le ?_
    --> ⊢ 10000 ^ 2 ≤ r ^ 2 + (z - pos n) ^ 2 + 1e-13 ^ 2
    rcases h with h|h|h
    --> h : 10000 ≤ r
    · nlinarith [sq_nonneg (z-pos n)]
    --> h : z ≤ -10010
    · linarith [sq_nonneg r,sq_nonneg (z-pos n+10000)]
    --> h : 10010 ≤ z
    · linarith [sq_nonneg r,sq_nonneg (z-pos n-10000)]
  have e := (sum_le_sum (s := range 4) fun n _ => d n).trans (show _≤(0.0021:ℝ) by by_cases h : t=0 <;> norm_num [sum_range_succ,ch,ch0,h])
  --> e : ∑ i ∈ range 4, ch t i * (1 / soft (r ^ 2 + (z - pos i) ^ 2)) ≤ 21e-4
  unfold WW vs at *; /-> a : ∑ l ∈ range ng, sc t l * ker (wid 249 + sw t l) (r ^ 2 + (z - sz t l) ^ 2) - ker (wid 249 + wid 249) 0 / 2 ≤ vv t z r  ⊢ 0 ≤ vv t z r - ∑ n ∈ range 4, ch t n * (1 / soft (r ^ 2 + (z - pos n) ^ 2)) - mu t -/ linarith
lemma nucl (t j i n z r) (r0 : 0≤ gr t i) (a : gr t i<r) (b : r<gr t (i+1)) (h : |z-zm t j|≤ mz t j/2) :
    nv t j i n+ns t j i n*(r^2+(z-pos n)^2-u0 t j i (pos n)) ≤ -(ch t n*(1/soft (r^2+(z-pos n)^2))) := by
  have u : 0≤ u0 t j i (pos n) := by unfold u0 qm; /-> ⊢ 0 ≤ (gr t (i + 1) ^ 2 + gr t i ^ 2) / 2 + (zm t j - pos n) ^ 2 -/ positivity
  have v : 0≤ r^2+(z-pos n)^2 := by positivity
  have e : r^2+(z-pos n)^2-u0 t j i (pos n)=soft (r^2+(z-pos n)^2)^2-soft (u0 t j i (pos n))^2 := by rw [soft2 u,soft2 v]; /-> ⊢ … = r ^ 2 + (z - pos n) ^ 2 + 1e-13 ^ 2 - (u0 t j i (pos n) + 1e-13 ^ 2) -/ ring
  have r1 := r0.trans a.le
  --> r1 : 0 ≤ r
  have l : rlo t j i (pos n)≤ soft (r^2+(z-pos n)^2) := by
    rw [← sq_abs (z-_)]; unfold rlo soft; gcongr
    --> ⊢ max 0 (|zm t j - pos n| - mz t j / 2) ≤ |z - pos n|
    exact max_le (abs_nonneg _) (by linarith [abs_sub_le (zm t j) z (pos n),abs_sub_comm z (zm t j)])
  have k : soft (r^2+(z-pos n)^2)≤ rhi t j i (pos n) := by
    rw [← sq_abs (z-_)]; unfold rhi soft; gcongr
    --> ⊢ |z - pos n| ≤ |zm t j - pos n| + mz t j / 2
    linarith [abs_sub_le z (zm t j) (pos n)]
  have p : 0<rlo t j i (pos n) := softp (by positivity)
  have u := softp u
  --> u : 0 < soft (u0 t j i (pos n))
  have v := softp v
  --> v : 0 < soft (r ^ 2 + (z - pos n) ^ 2)
  have q := v.trans_le k
  --> q : 0 < rhi t j i (pos n)
  simp only [e,nv,ns]
  generalize soft (r^2+_)=x at *
  --> x : ℝ;  e : r ^ 2 + (z - pos n) ^ 2 - u0 t j i (pos n) = x ^ 2 - soft (u0 t j i (pos n)) ^ 2
  --> l : rlo t j i (pos n) ≤ x;  k : x ≤ rhi t j i (pos n);  v : 0 < x  ⊢ (long)
  generalize soft (u0 _ _ _ _)=y at *
  --> y : ℝ;  u : 0 < y;  e : r ^ 2 + (z - pos n) ^ 2 - u0 t j i (pos n) = x ^ 2 - y ^ 2
  --> ⊢ (-ch t n * if 0 < ch t n then (rlo t j i (pos n) ^ 2 + rlo t j i (pos n) * rhi t j i (pos n) + rhi t j i (pos n) ^ 2 - y ^ 2) / (rlo t j i (pos n) * rhi t j i (pos n) * (rlo t j i (pos n) + rhi t j i (pos n))) else 1 / y) + (ch t n / if 0 < ch t n then rlo t j i (pos n) * rhi t j i (pos n) * (rlo t j i (pos n) + rhi t j i (pos n)) else 2 * y ^ 3) * (x ^ 2 - y ^ 2) ≤ -(ch t n * (1 / x))
  generalize rlo _ _ _ _=A at *
  --> A : ℝ;  p : 0 < A;  l : A ≤ x
  --> ⊢ (-ch t n * if 0 < ch t n then (A ^ 2 + A * rhi t j i (pos n) + rhi t j i (pos n) ^ 2 - y ^ 2) / (A * rhi t j i (pos n) * (A + rhi t j i (pos n))) else 1 / y) + (ch t n / if 0 < ch t n then A * rhi t j i (pos n) * (A + rhi t j i (pos n)) else 2 * y ^ 3) * (x ^ 2 - y ^ 2) ≤ -(ch t n * (1 / x))
  generalize rhi _ _ _ _=B at *
  --> B : ℝ;  q : 0 < B;  k : x ≤ B
  --> ⊢ (-ch t n * if 0 < ch t n then (A ^ 2 + A * B + B ^ 2 - y ^ 2) / (A * B * (A + B)) else 1 / y) + (ch t n / if 0 < ch t n then A * B * (A + B) else 2 * y ^ 3) * (x ^ 2 - y ^ 2) ≤ -(ch t n * (1 / x))
  rw [← sub_nonneg] at l k ⊢
  --> l : 0 ≤ x - A;  k : 0 ≤ B - x  ⊢ 0 ≤ -(ch t n * (1 / x)) - (… + …)
  split_ifs with c
  --> c : 0 < ch t n
  --> ⊢ 0 ≤ -(ch t n * (1 / x)) - (-ch t n * ((A ^ 2 + A * B + B ^ 2 - y ^ 2) / (A * B * (A + B))) + ch t n / (A * B * (A + B)) * (x ^ 2 - y ^ 2))
  · refine le_of_le_of_eq (show 0≤ ch t n*(x-A)*(B-x)*(x+A+B)/(x*A*B*(A+B)) by positivity) ?_
    --> ⊢ ch t n * (x - A) * (B - x) * (x + A + B) / (x * A * B * (A + B)) = …
    field_simp; /-> ⊢ (x - A) * (B - x) * (x + A + B) = -(A * B * (A + B)) - x * (-(A * (A + B) + B ^ 2 - y ^ 2) + (x ^ 2 - y ^ 2)) -/ ring
  --> c : ¬0 < ch t n
  --> ⊢ 0 ≤ -(ch t n * (1 / x)) - (-ch t n * (1 / y) + ch t n / (2 * y ^ 3) * (x ^ 2 - y ^ 2))
  · have c : 0≤ -ch t n := by linarith
    refine le_of_le_of_eq (mul_nonneg c (show 0≤(x-y)^2*(x+2*y)/(2*x*y^3) by positivity)) ?_
    --> ⊢ -ch t n * ((x - y) ^ 2 * (x + 2 * y) / (2 * x * y ^ 3)) = …
    field_simp; /-> ⊢ -(ch t n * (x - y) ^ 2 * (x + y * 2)) = ch t n * (-(y ^ 3 * 2) - x * (-(y ^ 2 * 2) + (x ^ 2 - y ^ 2))) -/ ring
lemma cellpot (t j i) (r0 : 0≤ gr t i) (s : ∀ k<ng, 0≤ sc t k ∧ 0<sw t k) (h : si t j i<250) (v : -1000000000000000000<veff t j i) :
    ∃ al be ga O P : ℝ, P=0.0014/max (mz t j^2/8) (gr t (i+1)*(gr t (i+1)-gr t i)^3/(8*mr t i)) ∧ 0<P+al-O ∧ veff t j i=al-O^2/(P+al-O) ∧
    ∀ z r, gz t j<z → z<gz t (j+1) → gr t i<r → r<gr t (i+1) → |be*(r^2-qm t i)+2*ga*(z-zm t j)|≤O ∧ al+(be*(r^2-qm t i)+2*ga*(z-zm t j))≤WW t z r := by
  have e : veff t j i=veff t j i := rfl
  conv at e => rhs; delta veff
  extract_lets sl be ga al O P at e
  --> sl : ℕ → ℝ;  be ga al O P : ℝ
  --> e : veff t j i = if 0 < P + al - O then al - O ^ 2 / (P + al - O) else -1000000000000000000
  have p : 0<P+al-O := by by_contra c; rw [if_neg c] at e; /-> e : veff t j i = -1000000000000000000;  c : ¬0 < P + al - O  ⊢ False -/ linarith
  refine ⟨al,be,ga,O,P,rfl,p,by rw [e,if_pos p],fun z r a b c d => ?_⟩
  --> z r : ℝ;  a : gz t j < z;  b : z < gz t (j + 1);  c : gr t i < r;  d : r < gr t (i + 1)
  have hz : |z-zm t j|≤ mz t j/2 := by rw [abs_le,zm,mz]; /-> ⊢ -((gz t (j + 1) - gz t j) / 2) ≤ z - (gz t (j + 1) + gz t j) / 2 ∧ z - (gz t (j + 1) + gz t j) / 2 ≤ (gz t (j + 1) - gz t j) / 2 -/ constructor <;> linarith only [a,b]
  have hr : |r^2-qm t i|≤ mr t i := by rw [abs_le,qm,mr]; /-> ⊢ -((gr t (i + 1) ^ 2 - gr t i ^ 2) / 2) ≤ r ^ 2 - (gr t (i + 1) ^ 2 + gr t i ^ 2) / 2 ∧ r ^ 2 - (gr t (i + 1) ^ 2 + gr t i ^ 2) / 2 ≤ (gr t (i + 1) ^ 2 - gr t i ^ 2) / 2 -/ constructor <;> nlinarith only [c,d,r0]
  constructor
  --> ⊢ |be * (r ^ 2 - qm t i) + 2 * ga * (z - zm t j)| ≤ O
  · refine (abs_add_le _ _).trans ?_
    --> ⊢ |be * (r ^ 2 - qm t i)| + |2 * ga * (z - zm t j)| ≤ O
    simp only [abs_mul,abs_two,O]; /-> ⊢ |be| * |r ^ 2 - qm t i| + 2 * |ga| * |z - zm t j| ≤ |be| * mr t i + |ga| * mz t j -/ linear_combination |be| * hr+2*|ga| * hz
  --> ⊢ al + (be * (r ^ 2 - qm t i) + 2 * ga * (z - zm t j)) ≤ WW t z r
  have A := sum_le_sum (s := range 4) fun n _ => nucl t j i n z r r0 c d hz
  --> A : ∑ i_1 ∈ range 4, (nv t j i i_1 + ns t j i i_1 * (r ^ 2 + (z - pos i_1) ^ 2 - u0 t j i (pos i_1))) ≤ ∑ i ∈ range 4, -(ch t i * (1 / soft (r ^ 2 + (z - pos i) ^ 2)))
  have B := sum_le_sum (s := range ng) fun k hk => mul_le_mul_of_nonneg_left (kertan (s := wid (si t j i)+sw t k) (add_pos (exp_pos _) (s k (mem_range.1 hk)).2) (r^2+(z-sz t k)^2) (u0 t j i (sz t k))) (s k (mem_range.1 hk)).1
  --> B : ∑ i_1 ∈ range ng, sc t i_1 * (ker (wid (si t j i) + sw t i_1) (u0 t j i (sz t i_1)) + dker (wid (si t j i) + sw t i_1) (u0 t j i (sz t i_1)) * (r ^ 2 + (z - sz t i_1) ^ 2 - u0 t j i (sz t i_1))) ≤ ∑ i_1 ∈ range ng, sc t i_1 * ker (wid (si t j i) + sw t i_1) (r ^ 2 + (z - sz t i_1) ^ 2)
  have E (n : ℕ) (f c : ℕ → ℝ) : ∑ k ∈ range n, f k*(r^2+(z-c k)^2-u0 t j i (c k))=(∑ k ∈ range n, f k)*(r^2-qm t i+(z-zm t j)^2)+(∑ k ∈ range n, f k*(zm t j-c k))*(2*(z-zm t j)) := by
    simp only [sum_mul,← sum_add_distrib,u0]; /-> ⊢ ∑ k ∈ range n, f k * (r ^ 2 + (z - c k) ^ 2 - (qm t i + (zm t j - c k) ^ 2)) = ∑ x ∈ range n, (f x * (r ^ 2 - qm t i + (z - zm t j) ^ 2) + f x * (zm t j - c x) * (2 * (z - zm t j))) -/ exact sum_congr rfl fun _ _ => by ring
  rw [sum_add_distrib,E,sum_neg_distrib] at A
  --> A : ∑ x ∈ range 4, nv t j i x + ((∑ k ∈ range 4, ns t j i k) * (r ^ 2 - qm t i + (z - zm t j) ^ 2) + (∑ k ∈ range 4, ns t j i k * (zm t j - pos k)) * (2 * (z - zm t j))) ≤ -∑ x ∈ range 4, ch t x * (1 / soft (r ^ 2 + (z - pos x) ^ 2))
  simp only [mul_add,← mul_assoc] at B
  --> B : ∑ x ∈ range ng, (sc t x * ker (wid (si t j i) + sw t x) (u0 t j i (sz t x)) + sc t x * dker (wid (si t j i) + sw t x) (u0 t j i (sz t x)) * (r ^ 2 + (z - sz t x) ^ 2 - u0 t j i (sz t x))) ≤ …
  rw [sum_add_distrib,E] at B
  --> B : ∑ x ∈ range ng, … + ((∑ k ∈ range ng, sc t k * dker (wid (si t j i) + sw t k) (u0 t j i (sz t k))) * (r ^ 2 - qm t i + (z - zm t j) ^ 2) + (∑ k ∈ range ng, sc t k * dker (wid (si t j i) + sw t k) (u0 t j i (sz t k)) * (zm t j - sz t k)) * (2 * (z - zm t j))) ≤ …
  have C := vvle t z r h
  --> C : vs t (si t j i) z r ≤ vv t z r
  have D : min be 0*(mz t j/2)^2≤ be*(z-zm t j)^2 := (mul_le_mul_of_nonpos_left (sq_le_sq' (abs_le.1 hz).1 (abs_le.1 hz).2) (min_le_right _ _)).trans (mul_le_mul_of_nonneg_right (min_le_left _ _) (sq_nonneg _))
  simp only [al,be,ga,sl,WW,vs] at C D ⊢
  --> C : ∑ l ∈ range ng, sc t l * ker (wid (si t j i) + sw t l) (r ^ 2 + (z - sz t l) ^ 2) - ker (wid (si t j i) + wid (si t j i)) 0 / 2 ≤ vv t z r
  --> D : min (∑ k ∈ range ng, sc t k * dker (wid (si t j i) + sw t k) (u0 t j i (sz t k)) + ∑ n ∈ range 4, ns t j i n) 0 * (mz t j / 2) ^ 2 ≤ (∑ k ∈ range ng, sc t k * dker (wid (si t j i) + sw t k) (u0 t j i (sz t k)) + ∑ n ∈ range 4, ns t j i n) * (z - zm t j) ^ 2
  --> ⊢ (long)
  linear_combination A+B+C+D

def CZ (t j : ℕ) : Cell := ⟨gz t j,gz t (j+1),0,1⟩
def CR (t i : ℕ) : Cell := ⟨gr t i,gr t (i+1),1,0⟩
lemma ZM (t j) : (CZ t j).M=mz t j := by simp [CZ,Cell.M,Cell.w,mz]; /-> ⊢ (gz t (j + 1) - gz t j) * (1 + 1) / 2 = gz t (j + 1) - gz t j -/ ring
lemma RM (t j) : (CR t j).M=mr t j := by simp [CR,Cell.M,Cell.w,mr]; /-> ⊢ (gr t (j + 1) - gr t j) * (gr t j + gr t (j + 1)) = gr t (j + 1) ^ 2 - gr t j ^ 2 -/ ring
lemma Zw (t j x) : (CZ t j).w x=1 := by simp [CZ,Cell.w]
lemma Rw (t j x) : (CR t j).w x=x := by simp [CR,Cell.w]
structure Gd (t : ℕ) : Prop where
  r0 : gr t 0=0
  r1 : 10000≤ gr t (nr t)
  z0 : gz t 0≤ -10010
  z1 : 10010≤ gz t (nz t)
  m : mu t≤ -0.004
  r : ∀ i<nr t, 0≤ gr t i ∧ gr t i<gr t (i+1)
  z : ∀ j<nz t, gz t j<gz t (j+1)
  s : ∀ k<ng, 0≤ sc t k ∧ 0<sw t k
  v : ∀ j<nz t, ∀ i<nr t, si t j i<250 ∧ -1000000000000000000<ve t j i
  d : ∀ m<3, ∀ x, 0≤QQ t m x+∑ k ∈ range rk, GX t m k x^2
lemma gdF (F : Facts) {t} (h : t<2) : Gd t := by
  obtain ⟨_,a,b,c,d,e,f,g,i,j⟩ := F.2.2.2.1 t h
  --> left✝ : 0 < nz t;  a : gr t 0 = 0;  b : 10000 ≤ gr t (nr t);  c : gz t 0 ≤ -10010
  --> d : 10010 ≤ gz t (nz t);  e : mu t ≤ -4e-3;  f : ∀ i < nr t, 0 ≤ gr t i ∧ gr t i < gr t (i + 1)
  --> g : ∀ j < nz t, gz t j < gz t (j + 1);  i : ∀ k < ng, 0 ≤ sc t k ∧ 0 < sw t k
  --> j : ∀ j < nz t, ∀ i < nr t, si t j i < 250 ∧ -1000000000000000000 < ve t j i
  exact ⟨a,b,c,d,e,f,g,i,j,fun m k => disc F h k⟩
def cB (t j i : ℕ) := 0.4985*(mz t j*mr t i)/qm t i
def BB (t : ℕ) (x : ℕ → ℕ → ℝ) := ∑ j ∈ range (nz t), ∑ i ∈ range (nr t), cB t j i*x j i^2
lemma QQm (t m x) : QQ t m x=QQ t 0 x+(m:ℝ)^2*BB t x := by
  simp only [QQ,BB,mul_sum,← sum_add_distrib,cD,cB]; exact sum_congr rfl fun _ _ => sum_congr rfl fun _ _ => by push_cast; /-> x✝² : x✝³ ∈ range (nz t);  x✝ : x✝¹ ∈ range (nr t)  ⊢ (long) -/ ring
lemma Jsplit {f : ℝ → ℝ} (c : Continuous f) (x : ℕ → ℝ) (n) {a b} (l : a≤ x 0) (k : x n≤ b) (h : ∀ y, a<y → y<x 0 → 0≤ f y) (g : ∀ y, x n<y → y<b → 0≤ f y) : ∑ i ∈ range n, ∫ y in x i..x (i+1), f y ≤ ∫ y in a..b, f y := by
  rw [intervalIntegral.sum_integral_adjacent_intervals fun _ _ => by cII,← intervalIntegral.integral_add_adjacent_intervals (a := a) (b := x 0) (c := b) (by cII) (by cII),← intervalIntegral.integral_add_adjacent_intervals (a := x 0) (b := x n) (c := b) (by cII) (by cII)]
  --> ⊢ ∫ (x : ℝ) in x 0..x n, f x ≤ (∫ (x : ℝ) in a..x 0, f x) + ((∫ (x : ℝ) in x 0..x n, f x) + ∫ (x : ℝ) in x n..b, f x)
  have p := Jle l h; have q := Jle k g
  --> p : ∫ (x : ℝ) in a..x 0, 0 ≤ ∫ (x : ℝ) in a..x 0, f x
  --> q : ∫ (x : ℝ) in x n..b, 0 ≤ ∫ (x : ℝ) in x n..b, f x
  simp at p q; /-> p : 0 ≤ ∫ (x : ℝ) in a..x 0, f x;  q : 0 ≤ ∫ (x : ℝ) in x n..b, f x -/ linarith
def trig (e : ℕ) (θ : ℝ) := if e=0 then 1 else if e=1 then √2*cos θ else √2*sin θ
@[fun_prop] lemma trigc (e) : Continuous (trig e) := by unfold trig; /-> ⊢ Continuous fun θ => if e = 0 then 1 else if e = 1 then √2 * cos θ else √2 * sin θ -/ split_ifs <;> fun_prop
lemma trig2 (e) : TH.av (fun x => trig e x^2)=1 := by
  refine mul_left_cancel₀ two_pi_pos.ne' ?_
  --> ⊢ (2 * π * TH.av fun x => trig e x ^ 2) = 2 * π * 1
  rw [← THint]; unfold trig; /-> ⊢ ∫ (x : ℝ) in -π..π, (if e = 0 then 1 else if e = 1 then √2 * cos x else √2 * sin x) ^ 2 = 2 * π * 1 -/ split_ifs <;> simp [mul_pow] <;> ring
def stp (t : ℕ) (c : ℕ → ℕ → ℝ) (x : Space) := ∑ j ∈ range (nz t), ind (gz t j) (gz t (j+1)) (x 2)*∑ i ∈ range (nr t), ind (gr t i) (gr t (i+1)) (rad x)*c j i
def gf (t e k : ℕ) (x : Space) := stp t (fun j i => cG t (min e 1) k j i/(mz t j*mr t i)) x*trig e (ang x)
lemma gfm (t e k) : Measurable (gf t e k) := by unfold gf stp; /-> ⊢ Measurable fun x => (∑ j ∈ range (nz t), ind (gz t j) (gz t (j + 1)) (x.ofLp 2) * ∑ i ∈ range (nr t), ind (gr t i) (gr t (i + 1)) (rad x) * (fun j i => cG t (min e 1) k j i / (mz t j * mr t i)) j i) * trig e (ang x) -/ fun_prop
lemma indsq {n : ℕ} {x : ℕ → ℝ} (h : ∀ i<n, x i<x (i+1)) (c : ℕ → ℝ) (y) : (∑ i ∈ range n, ind (x i) (x (i+1)) y*c i)^2=∑ i ∈ range n, ind (x i) (x (i+1)) y*c i^2 := by
  have m i j (l : i≤ j) : j≤ n → x i≤ x j := by
    induction j,l using Nat.le_induction with
    --> ⊢ i ≤ n → x i ≤ x i
    | base => simp
    --> ih : j ≤ n → x i ≤ x j  ⊢ j + 1 ≤ n → x i ≤ x (j + 1)
    | succ j _ ih => exact fun k => (ih (by omega)).trans (h j k).le
  rw [sq,sum_mul_sum]; refine sum_congr rfl fun i hi => ?_
  --> i : ℕ;  hi : i ∈ range n
  --> ⊢ ∑ j ∈ range n, ind (x i) (x (i + 1)) y * c i * (ind (x j) (x (j + 1)) y * c j) = ind (x i) (x (i + 1)) y * c i ^ 2
  rw [sum_eq_single_of_mem i hi]
  --> ⊢ ind (x i) (x (i + 1)) y * c i * (ind (x i) (x (i + 1)) y * c i) = ind (x i) (x (i + 1)) y * c i ^ 2
  · unfold ind; /-> ⊢ (if x i < y ∧ y ≤ x (i + 1) then 1 else 0) * c i * ((if x i < y ∧ y ≤ x (i + 1) then 1 else 0) * c i) = (if x i < y ∧ y ≤ x (i + 1) then 1 else 0) * c i ^ 2 -/ split_ifs <;> ring
  --> ⊢ ∀ b ∈ range n, b ≠ i → ind (x i) (x (i + 1)) y * c i * (ind (x b) (x (b + 1)) y * c b) = 0
  intro j hj ne
  --> j : ℕ;  hj : j ∈ range n;  ne : j ≠ i
  --> ⊢ ind (x i) (x (i + 1)) y * c i * (ind (x j) (x (j + 1)) y * c j) = 0
  rw [mem_range] at hi hj
  --> hi : i < n;  hj : j < n
  unfold ind; split_ifs with a b <;> try (simp; done)
  --> a : x i < y ∧ y ≤ x (i + 1);  b : x j < y ∧ y ≤ x (j + 1)  ⊢ 1 * c i * (1 * c j) = 0
  exfalso; rcases lt_or_gt_of_ne ne with l|l
  --> l : j < i  ⊢ False
  · linarith [m (j+1) i l hi.le]
  --> l : i < j  ⊢ False
  · linarith [m (i+1) j l hj.le]
def UU (t : ℕ) (f : Space → ℝ) (j i : ℕ) (θ : ℝ) := A2 (CZ t j) (CR t i) fun z r => f (cyl θ z r)
namespace Gd
variable {t : ℕ} (G : Gd t)
include G
lemma zo {j} (h : j ∈ range (nz t)) : (CZ t j).ok := ⟨G.z j (mem_range.1 h),le_rfl,by simp [Zw],by simp [Zw]⟩
lemma ro {i} (h : i ∈ range (nr t)) : (CR t i).ok := by
  obtain ⟨a,b⟩ := G.r i (mem_range.1 h)
  --> a : 0 ≤ gr t i;  b : gr t i < gr t (i + 1)
  exact ⟨b,zero_le_one,by rwa [Rw],by rw [Rw]; /-> ⊢ 0 < (CR t i).b -/ exact a.trans_lt b⟩
lemma zp {j} (h : j ∈ range (nz t)) : 0< mz t j := ZM t j ▸ (G.zo h).pos
lemma rp {j} (h : j ∈ range (nr t)) : 0< mr t j := RM t j ▸ (G.ro h).pos
lemma qp {j} (h : j ∈ range (nr t)) : 0<qm t j := by have := G.rp h; unfold mr qm at *; /-> this : 0 < (gr t (j + 1) ^ 2 - gr t j ^ 2) / 2  ⊢ 0 < (gr t (j + 1) ^ 2 + gr t j ^ 2) / 2 -/ linarith [sq_nonneg (gr t j)]
lemma ci {j i} (hj : j ∈ range (nz t)) (hi : i ∈ range (nr t)) (u : ℝ → ℝ → ℝ) : ∫ z in gz t j..gz t (j+1), ∫ r in gr t i..gr t (i+1), r*u z r=mz t j*mr t i*A2 (CZ t j) (CR t i) u := by
  have a := (G.zo hj).int; have b := (G.ro hi).int
  --> a : ∀ (f : ℝ → ℝ), ∫ (x : ℝ) in (CZ t j).a..(CZ t j).b, (CZ t j).w x * f x = (CZ t j).M * (CZ t j).av f
  --> b : ∀ (f : ℝ → ℝ), ∫ (x : ℝ) in (CR t i).a..(CR t i).b, (CR t i).w x * f x = (CR t i).M * (CR t i).av f
  simp only [Zw,Rw,ZM,RM,one_mul] at a b
  --> a : ∀ (f : ℝ → ℝ), ∫ (x : ℝ) in (CZ t j).a..(CZ t j).b, f x = mz t j * (CZ t j).av f
  --> b : ∀ (f : ℝ → ℝ), ∫ (x : ℝ) in (CR t i).a..(CR t i).b, x * f x = mr t i * (CR t i).av f
  change ∫ z in (CZ t j).a..(CZ t j).b, ∫ r in (CR t i).a..(CR t i).b, r*u z r=_
  --> ⊢ ∫ (z : ℝ) in (CZ t j).a..(CZ t j).b, ∫ (r : ℝ) in (CR t i).a..(CR t i).b, r * u z r = …
  simp only [b,a,Cell.mul,A2]; /-> ⊢ mz t j * (mr t i * (CZ t j).av fun x => (CR t i).av (u x)) = mz t j * mr t i * (CZ t j).av fun x => (CR t i).av (u x) -/ ring
lemma box {u : ℝ → ℝ → ℝ} (h : Continuous fun p : ℝ × ℝ => u p.1 p.2) {R} (a : -R≤ gz t 0) (b : gz t (nz t)≤R) (c : gr t (nr t)≤R) (p : ∀ z r, 0≤WW t z r → 0≤ u z r) :
    ∑ j ∈ range (nz t), ∑ i ∈ range (nr t), mz t j*mr t i*A2 (CZ t j) (CR t i) u ≤ ∫ z in -R..R, ∫ r in 0..R, r*u z r := by
  have r1 := G.r1
  --> r1 : 10000 ≤ gr t (nr t)
  have o z (h : z≤ -10010 ∨ 10010≤ z) : 0≤∫ r in 0..R, r*u z r := intervalIntegral.integral_nonneg (by linarith) fun r k => mul_nonneg k.1 (p _ _ (WWout t z r G.m (.inr h) G.s))
  refine le_trans (sum_le_sum fun j hj => ?_) (Jsplit (by fun_prop) (gz t) (nz t) a b (fun z _ h => o z (.inl (h.le.trans G.z0))) (fun z h _ => o z (.inr (G.z1.trans h.le))))
  --> j : ℕ;  hj : j ∈ range (nz t)  ⊢ … ≤ ∫ (y : ℝ) in gz t j..gz t (j + 1), ∫ (r : ℝ) in 0..R, r * u y r
  rw [← sum_congr rfl fun i hi => G.ci hj hi u,← intervalIntegral.integral_finset_sum fun _ _ => by cII]
  --> ⊢ ∫ (x : ℝ) in gz t j..gz t (j + 1), ∑ i ∈ range (nr t), ∫ (r : ℝ) in gr t i..gr t (i + 1), r * u x r ≤ …
  exact Jle (G.zo hj).l.le fun z _ _ => Jsplit (by fun_prop) (gr t) (nr t) G.r0.ge c (fun r a b => by linarith [G.r0]) fun r a _ => mul_nonneg (by linarith) (p _ _ (WWout t z r G.m (.inl (by linarith)) G.s))
lemma plane {u v w s : ℝ → ℝ → ℝ} (h : Continuous (fun p : ℝ × ℝ => u p.1 p.2)) (k : Continuous (fun p : ℝ × ℝ => v p.1 p.2)) (l : Continuous (fun p : ℝ × ℝ => w p.1 p.2)) (hs : Continuous (fun p : ℝ × ℝ => s p.1 p.2))
    (dz : ∀ z r, HasDerivAt (fun z => u z r) (v z r) z) (dr : ∀ z r, HasDerivAt (u z) (w z r) r) :
    QQ t 0 (fun j i => A2 (CZ t j) (CR t i) u)+BB t (fun j i => A2 (CZ t j) (CR t i) fun z r => r*s z r) ≤
    ∑ j ∈ range (nz t), ∑ i ∈ range (nr t), mz t j*mr t i*A2 (CZ t j) (CR t i) fun z r => 0.4999*(v z r^2+w z r^2+s z r^2)+WW t z r*u z r^2 := by
  have Z := sum_nonpos fun i hi => mul_nonpos_of_nonneg_of_nonpos (G.rp hi).le (chain (nz t) (CZ t) (fun j h => G.zo (mem_range.2 h)) (fun _ => rfl) (fun _ => rfl) (kz t) (fun j => by simp [kz,Zw,ZM]) fun z => (CR t i).der dz z)
  --> Z : ∑ i ∈ range (nr t), mr t i * ∑ i_1 ∈ range (nz t), (((kz t i_1 + kz t (i_1 + 1)) * ((CZ t i_1).av fun x => (CR t i).av (u x)) ^ 2 - (2 * kz t (i_1 + 1) * (CZ t i_1).av fun x => (CR t i).av (u x)) * (CZ t (i_1 + 1)).av fun x => (CR t i).av (u x)) - (CZ t i_1).M * (CZ t i_1).av fun x => (CR t i).av (v x) ^ 2) ≤ 0
  have R := sum_nonpos fun j hj => mul_nonpos_of_nonneg_of_nonpos (G.zp hj).le (chain (nr t) (CR t) (fun j h => G.ro (mem_range.2 h)) (fun _ => rfl) (fun _ => rfl) (kr t) (fun j => by simp only [kr,Rw,RM]; rfl) fun r => (CZ t j).der (u := fun r z => u z r) (v := fun r z => w z r) (fun r z => dr z r) r)
  --> R : ∑ i ∈ range (nz t), mz t i * ∑ i_1 ∈ range (nr t), (((kr t i_1 + kr t (i_1 + 1)) * ((CR t i_1).av fun x => (CZ t i).av fun z => u z x) ^ 2 - (2 * kr t (i_1 + 1) * (CR t i_1).av fun x => (CZ t i).av fun z => u z x) * (CR t (i_1 + 1)).av fun x => (CZ t i).av fun z => u z x) - (CR t i_1).M * (CR t i_1).av fun x => ((CZ t i).av fun z => w z x) ^ 2) ≤ 0
  simp only [mul_sum] at Z R; rw [sum_comm] at Z
  --> Z : ∑ y ∈ range (nz t), ∑ x ∈ range (nr t), mr t x * (((kz t y + kz t (y + 1)) * ((CZ t y).av fun x_1 => (CR t x).av (u x_1)) ^ 2 - (2 * kz t (y + 1) * (CZ t y).av fun x_1 => (CR t x).av (u x_1)) * (CZ t (y + 1)).av fun x_1 => (CR t x).av (u x_1)) - (CZ t y).M * (CZ t y).av fun x_1 => (CR t x).av (v x_1) ^ 2) ≤ 0
  --> R : ∑ x ∈ range (nz t), ∑ i ∈ range (nr t), mz t x * (((kr t i + kr t (i + 1)) * ((CR t i).av fun x_1 => (CZ t x).av fun z => u z x_1) ^ 2 - (2 * kr t (i + 1) * (CR t i).av fun x_1 => (CZ t x).av fun z => u z x_1) * (CR t (i + 1)).av fun x_1 => (CZ t x).av fun z => u z x_1) - (CR t i).M * (CR t i).av fun x_1 => ((CZ t x).av fun z => w z x_1) ^ 2) ≤ 0
  refine sub_nonpos.1 (le_trans ?_ (mul_nonpos_of_nonneg_of_nonpos (show (0:ℝ)≤0.4985 by norm_num) (add_nonpos Z R))); clear Z R
  simp only [QQ,BB,mul_sum,← sum_add_distrib,← sum_sub_distrib]
  refine sum_le_sum fun j hj => sum_le_sum fun i hi => ?_
  --> j : ℕ;  hj : j ∈ range (nz t);  i : ℕ;  hi : i ∈ range (nr t)  ⊢ (long)
  have o := G.zo hj; have p := G.ro hi; have zp := G.zp hj; have rp := G.rp hi; have qp := G.qp hi
  --> o : (CZ t j).ok;  p : (CR t i).ok;  zp : 0 < mz t j;  rp : 0 < mr t i;  qp : 0 < qm t i  ⊢ (long)
  have hj' := mem_range.1 hj; have hi' := mem_range.1 hi
  --> hj' : j < nz t;  hi' : i < nr t  ⊢ (long)
  have ev : ve t j i=veff t j i := if_pos ⟨hj',hi'⟩
  obtain ⟨al,be,ga,O,P,eP,pos,e,H⟩ := cellpot t j i (G.r i hi').1 G.s (G.v j hj' i hi').1 (ev ▸ (G.v j hj' i hi').2)
  --> al be ga O P : ℝ
  --> eP : P = 14e-4 / max (mz t j ^ 2 / 8) (gr t (i + 1) * (gr t (i + 1) - gr t i) ^ 3 / (8 * mr t i))
  --> pos : 0 < P + al - O;  e : veff t j i = al - O ^ 2 / (P + al - O)
  --> H : ∀ (z r : ℝ), gz t j < z → z < gz t (j + 1) → gr t i < r → r < gr t (i + 1) → |be * (r ^ 2 - qm t i) + 2 * ga * (z - zm t j)| ≤ O ∧ al + (be * (r ^ 2 - qm t i) + 2 * ga * (z - zm t j)) ≤ WW t z r
  --> ⊢ (long)
  have m1 : A2 (CZ t j) (CR t i) (fun z _ => z)=zm t j := by
    simp only [A2,p.const]; rw [Cell.av,div_eq_iff o.pos.ne',ZM]; simp only [Zw,one_mul,integral_id]; simp only [CZ,zm,mz]; /-> ⊢ (gz t (j + 1) ^ 2 - gz t j ^ 2) / 2 = (gz t (j + 1) + gz t j) / 2 * (gz t (j + 1) - gz t j) -/ ring
  --> m1 : (A2 (CZ t j) (CR t i) fun z x => z) = zm t j  ⊢ (long)
  have m2 : A2 (CZ t j) (CR t i) (fun _ r => r^2)=qm t i := by
    simp only [A2,o.const]; rw [Cell.av,div_eq_iff p.pos.ne',RM]; simp only [Rw,← pow_succ',integral_pow]; simp only [CR,qm,mr]; push_cast; /-> ⊢ (gr t (i + 1) ^ 4 - gr t i ^ 4) / (3 + 1) = (gr t (i + 1) ^ 2 + gr t i ^ 2) / 2 * ((gr t (i + 1) ^ 2 - gr t i ^ 2) / 2) -/ ring
  --> m2 : (A2 (CZ t j) (CR t i) fun x r => r ^ 2) = qm t i  ⊢ (long)
  have V := A2v (v := WW t) (w := fun z r => be*(r^2-qm t i)+2*ga*(z-zm t j)) o p h (by fun_prop) (by fun_prop) al O P pos (by
    --> ⊢ (A2 (CZ t j) (CR t i) fun z r => be * (r ^ 2 - qm t i) + 2 * ga * (z - zm t j)) = 0
    simp (disch := fun_prop) only [sub_eq_add_neg,A2add,A2mul,A2k o p,m1,m2]; ring) H
  --> V : (al - O ^ 2 / (P + al - O)) * A2 (CZ t j) (CR t i) u ^ 2 ≤ (A2 (CZ t j) (CR t i) fun z r => WW t z r * u z r ^ 2) + P * ((A2 (CZ t j) (CR t i) fun z r => u z r ^ 2) - A2 (CZ t j) (CR t i) u ^ 2)
  --> ⊢ (long)
  rw [← e,← ev] at V
  --> V : ve t j i * A2 (CZ t j) (CR t i) u ^ 2 ≤ …  ⊢ (long)
  have Po := A2p o p h k l dz dr
  --> Po : 14e-4 / max (CZ t j).kap (CR t i).kap * ((A2 (CZ t j) (CR t i) fun z r => u z r ^ 2) - A2 (CZ t j) (CR t i) u ^ 2) ≤ 14e-4 * ((A2 (CZ t j) (CR t i) fun z r => v z r ^ 2) + A2 (CZ t j) (CR t i) fun z r => w z r ^ 2)
  --> ⊢ (long)
  have k1 : (CZ t j).kap=mz t j^2/8 := by rw [Cell.kap,Zw,ZM,show (CZ t j).b-(CZ t j).a=mz t j from rfl]; /-> ⊢ 1 * mz t j ^ 3 / (8 * mz t j) = mz t j ^ 2 / 8 -/ field_simp
  rw [show 0.0014/max (CZ t j).kap (CR t i).kap=P by rw [k1,Cell.kap,Rw,RM,eP]; rfl] at Po
  --> Po : P * ((A2 (CZ t j) (CR t i) fun z r => u z r ^ 2) - A2 (CZ t j) (CR t i) u ^ 2) ≤ 14e-4 * ((A2 (CZ t j) (CR t i) fun z r => v z r ^ 2) + A2 (CZ t j) (CR t i) fun z r => w z r ^ 2)
  --> ⊢ (long)
  have J1 := A2j o p k
  --> J1 : ((CZ t j).av fun z => (CR t i).av (v z) ^ 2) ≤ A2 (CZ t j) (CR t i) fun z r => v z r ^ 2
  --> ⊢ (long)
  have J2 : _≤A2 (CZ t j) (CR t i) (fun z r => w z r^2) := (A2j (u := fun r z => w z r) p o (by fun_prop)).trans_eq (p.swap o (fun r z => w z r^2))
  --> J2 : ((CR t i).av fun z => ((CZ t j).av fun z_1 => w z_1 z) ^ 2) ≤ A2 (CZ t j) (CR t i) fun z r => w z r ^ 2
  --> ⊢ (long)
  obtain ⟨y,hy⟩ : ∃ y, A2 (CZ t j) (CR t i) (fun z r => r*s z r)=y*qm t i := ⟨_,(div_mul_cancel₀ _ qp.ne').symm⟩
  have S := A2le o p (u := fun z r => 2*y*(r*s z r)) (v := fun z r => s z r^2+y^2*r^2) fun z r _ _ _ _ => by linarith only [sq_nonneg (s z r-y*r)]
  --> S : (A2 (CZ t j) (CR t i) fun z r => 2 * y * (r * s z r)) ≤ A2 (CZ t j) (CR t i) fun z r => s z r ^ 2 + y ^ 2 * r ^ 2
  --> ⊢ (long)
  simp (disch := fun_prop) only [A2add,A2mul,hy,m2] at S ⊢
  --> S : 2 * y * (y * qm t i) ≤ (A2 (CZ t j) (CR t i) fun z r => s z r ^ 2) + y ^ 2 * qm t i  ⊢ (long)
  have sw : kr t (i+1)*(CR t (i+1)).av (fun r => (CZ t j).av fun z => u z r)=kr t (i+1)*A2 (CZ t j) (CR t (i+1)) u := by
    by_cases q : i+1<nr t
    --> q : i + 1 < nr t
    · rw [← o.swap (G.ro (mem_range.2 q)) u]; /-> ⊢ (kr t (i + 1) * (CZ t j).av fun x => (CR t (i + 1)).av (u x)) = kr t (i + 1) * A2 (CZ t j) (CR t (i + 1)) u -/ rfl
    --> q : ¬i + 1 < nr t
    · simp [kr,q]
  rw [show cB t j i*(y*qm t i)^2=0.4985*mz t j*mr t i*(qm t i*y^2) by unfold cB; field_simp,← o.swap p u,ZM,RM]
  have y0 : 0≤ qm t i*y^2 := by positivity
  simp only [A2,cD,cA,cC,Nat.cast_zero] at V Po J1 J2 S sw ⊢
  --> V : ve t j i * ((CZ t j).av fun z => (CR t i).av (u z)) ^ 2 ≤ ((CZ t j).av fun z => (CR t i).av fun r => WW t z r * u z r ^ 2) + P * (((CZ t j).av fun z => (CR t i).av fun r => u z r ^ 2) - ((CZ t j).av fun z => (CR t i).av (u z)) ^ 2)
  --> Po : P * (((CZ t j).av fun z => (CR t i).av fun r => u z r ^ 2) - ((CZ t j).av fun z => (CR t i).av (u z)) ^ 2) ≤ 14e-4 * (((CZ t j).av fun z => (CR t i).av fun r => v z r ^ 2) + (CZ t j).av fun z => (CR t i).av fun r => w z r ^ 2)
  --> J1 : ((CZ t j).av fun z => (CR t i).av (v z) ^ 2) ≤ (CZ t j).av fun z => (CR t i).av fun r => v z r ^ 2
  --> J2 : … ≤ (CZ t j).av fun z => (CR t i).av fun r => w z r ^ 2
  --> S : 2 * y * (y * qm t i) ≤ ((CZ t j).av fun z => (CR t i).av fun r => s z r ^ 2) + y ^ 2 * qm t i
  --> sw : … = kr t (i + 1) * (CZ t j).av fun z => (CR t (i + 1)).av (u z)  ⊢ (long)
  linear_combination (mz t j*mr t i)*(V+Po+0.4985*J1+0.4985*J2+0.4999*S+0.0014*y0)+0.997*mz t j*(CZ t j).av (fun z => (CR t i).av (u z))*sw
lemma four {U V : ℕ → ℕ → ℝ → ℝ} (h : ∀ j i, Continuous (U j i)) (k : ∀ j i, Continuous (V j i)) (d : ∀ j i x, HasDerivAt (U j i) (V j i x) x) (p : ∀ j i, U j i (-π)=U j i π) :
    0≤TH.av (fun x => QQ t 0 (fun j i => U j i x)+BB t fun j i => V j i x)+∑ e ∈ range 3, ∑ l ∈ range rk, GX t (min e 1) l (fun j i => TH.av fun x => trig e x*U j i x)^2 := by
  have S : HasSum (fun n : ℤ => QQ t n.natAbs (fun j i => fa n (U j i))+QQ t n.natAbs fun j i => fb n (U j i)) (TH.av fun x => QQ t 0 (fun j i => U j i x)+BB t fun j i => V j i x) := by
    simp only [QQ,BB,← sum_add_distrib]
    rw [Cell.sum _ _ (fun _ => by fun_prop)]; refine hasSum_sum fun j _ => ?_
    --> j : ℕ;  x✝ : j ∈ range (nz t)  ⊢ (long)
    rw [Cell.sum _ _ (fun _ => by fun_prop)]; refine hasSum_sum fun i _ => ?_
    --> i : ℕ;  x✝ : i ∈ range (nr t)  ⊢ (long)
    simp (disch := fun_prop) only [Cell.add,Cell.mul]
    refine (((((pars2 (h j i) (h _ _)).mul_left _).add ((pars2 (h j i) (h _ _)).mul_left _)).add ((pars2 (h j i) (h _ _)).mul_left _)).add ((pars3 (h j i) (k j i) (d j i) (p j i)).mul_left _)).congr_fun fun n => ?_
    --> n : ℤ  ⊢ (long)
    simp only [cD,cB,Nat.cast_natAbs,Int.cast_abs,sq_abs,Nat.cast_zero]; ring
  let g m x := ∑ l ∈ range rk, GX t m l x^2
  have g0 m x (h : 2≤ m) : g m x=0 := by simp [g,GX,cG,show m≠0 by omega,show m≠1 by omega]
  have D m x : 0≤QQ t m x+g m x := by
    by_cases c : m<3
    --> c : m < 3
    · exact G.d m c x
    --> c : ¬m < 3
    have a : 0≤QQ t 2 x+g 2 x := G.d 2 (by simp) x
    rw [g0 _ _ (by omega),QQm] at a ⊢
    --> a : 0 ≤ QQ t 0 x + ↑2 ^ 2 * BB t x + 0  ⊢ 0 ≤ QQ t 0 x + ↑m ^ 2 * BB t x + 0
    have b : 0≤BB t x := sum_nonneg fun j hj => sum_nonneg fun i hi => by have := G.zp hj; have := G.rp hi; have := G.qp hi; unfold cB; /-> j : ℕ;  hj : j ∈ range (nz t);  i : ℕ;  hi : i ∈ range (nr t);  this✝¹ : 0 < mz t j;  this✝ : 0 < mr t i;  this : 0 < qm t i  ⊢ 0 ≤ 0.4985 * (mz t j * mr t i) / qm t i * x j i ^ 2 -/ positivity
    refine a.trans ?_; gcongr; /-> ⊢ 2 ≤ m -/ omega
  have T : HasSum (fun n : ℤ => g n.natAbs (fun j i => fa n (U j i))+g n.natAbs fun j i => fb n (U j i)) _ := hasSum_sum_of_ne_finset_zero (s := {0,1,-1}) fun n h => by
    --> n : ℤ;  h : n ∉ {0, 1, -1}
    --> ⊢ ((g n.natAbs fun j i => fa n (U j i)) + g n.natAbs fun j i => fb n (U j i)) = 0
    simp at h; /-> h : ¬n = 0 ∧ ¬n = 1 ∧ ¬n = -1 -/ rw [g0 _ _ (by omega),g0 _ _ (by omega),add_zero]
  --> T : HasSum (fun n => (g n.natAbs fun j i => fa n (U j i)) + g n.natAbs fun j i => fb n (U j i)) (∑ b ∈ {0, 1, -1}, ((g b.natAbs fun j i => fa b (U j i)) + g b.natAbs fun j i => fb b (U j i)))
  refine ((S.add T).nonneg fun n => by linarith [D n.natAbs fun j i => fa n (U j i),D n.natAbs fun j i => fb n (U j i)]).trans_eq ?_
  --> ⊢ … + ∑ b ∈ {0, 1, -1}, ((g b.natAbs fun j i => fa b (U j i)) + g b.natAbs fun j i => fb b (U j i)) = (TH.av fun x => (QQ t 0 fun j i => U j i x) + BB t fun j i => V j i x) + …
  have gs m (c : ℝ) (x : ℕ → ℕ → ℝ) : g m (fun j i => c*x j i)=c^2*g m x := by simp only [g,GX,mul_left_comm _ c,← mul_sum,mul_pow]
  have gz m : g m (fun _ _ => 0)=0 := by simp [g,GX]
  --> gz : ∀ (m : ℕ), (g m fun x x_1 => 0) = 0
  have fn f : fb (-1) f=(-1)*fb 1 f := by rw [fb,fb,← Cell.mul]; /-> ⊢ (TH.av fun x => sin (↑(-1) * x) * f x) = TH.av fun x => -1 * (sin (↑1 * x) * f x) -/ simp
  congr 1
  --> ⊢ ∑ b ∈ {0, 1, -1}, ((g b.natAbs fun j i => fa b (U j i)) + g b.natAbs fun j i => fb b (U j i)) = ∑ e ∈ range 3, ∑ l ∈ range rk, (GX t (min e 1) l fun j i => TH.av fun x => trig e x * U j i x) ^ 2
  change _=∑ e ∈ range 3, g (min e 1) _
  --> ⊢ … = ∑ e ∈ range 3, g (min e 1) …
  rw [sum_insert (by simp),sum_pair (by simp)]; simp only [fn,gs]
  --> ⊢ ((g (Int.natAbs 0) fun j i => fa 0 (U j i)) + g (Int.natAbs 0) fun j i => fb 0 (U j i)) + (((g (Int.natAbs 1) fun j i => fa 1 (U j i)) + g (Int.natAbs 1) fun j i => fb 1 (U j i)) + ((g (-1).natAbs fun j i => fa (-1) (U j i)) + (-1) ^ 2 * g (-1).natAbs fun j i => fb 1 (U j i))) = …
  simp [sum_range_succ,trig,fa,fb,mul_assoc,Cell.mul,gs,THok.const,gz]; /-> ⊢ (g 0 fun j i => TH.av fun x => U j i x) + (((g 1 fun j i => TH.av fun x => cos x * U j i x) + g 1 fun j i => TH.av fun x => sin x * U j i x) + ((g 1 fun j i => TH.av fun x => cos x * U j i x) + g 1 fun j i => TH.av fun x => sin x * U j i x)) = ((g 0 fun j i => TH.av fun x => U j i x) + 2 * g 1 fun j i => TH.av fun x => cos x * U j i x) + 2 * g 1 fun j i => TH.av fun x => sin x * U j i x -/ ring
lemma stpI (c : ℕ → ℕ → ℝ) {T : ℝ → ℝ} {f : Space → ℝ} (hT : Continuous T) (hf : Continuous f) : HI (fun x => stp t c x*(T (ang x)*f x)) (∑ j ∈ range (nz t), ∑ i ∈ range (nr t), c j i*(2*π*(mz t j*mr t i*TH.av fun θ => T θ*UU t f j i θ))) := by
  refine (HI.sum _ fun j hj => HI.sum _ fun i hi => (piece (G.z j (mem_range.1 hj)).le (G.r i (mem_range.1 hi)).1 (G.r i (mem_range.1 hi)).2.le hT hf).mul (c j i)).cg (fun x => ?_) (sum_congr rfl fun j hj => sum_congr rfl fun i hi => ?_)
  --> x : Space
  --> ⊢ stp t c x * (T (ang x) * f x) = ∑ i ∈ range (nz t), ∑ i_1 ∈ range (nr t), c i i_1 * (ind (gz t i) (gz t (i + 1)) (x.ofLp 2) * ind (gr t i_1) (gr t (i_1 + 1)) (rad x) * (T (ang x) * f x))
  · simp only [stp,mul_sum,sum_mul]; /-> ⊢ ∑ x_1 ∈ range (nz t), ∑ i ∈ range (nr t), ind (gz t x_1) (gz t (x_1 + 1)) (x.ofLp 2) * (ind (gr t i) (gr t (i + 1)) (rad x) * c x_1 i) * (T (ang x) * f x) = ∑ x_1 ∈ range (nz t), ∑ x_2 ∈ range (nr t), c x_1 x_2 * (ind (gz t x_1) (gz t (x_1 + 1)) (x.ofLp 2) * ind (gr t x_2) (gr t (x_2 + 1)) (rad x) * (T (ang x) * f x)) -/ exact sum_congr rfl fun j hj => sum_congr rfl fun i hi => by ring
  --> j : ℕ;  hj : j ∈ range (nz t);  i : ℕ;  hi : i ∈ range (nr t)
  --> ⊢ … = c j i * ∫ (θ : ℝ) in -π..π, ∫ (z : ℝ) in gz t j..gz t (j + 1), ∫ (r : ℝ) in gr t i..gr t (i + 1), r * (T θ * f (cyl θ z r))
  · simp only [G.ci hj hi,THint,Cell.mul,A2mul,UU]
lemma gf2 (e k) : HI (fun x => gf t e k x^2) (2*π*∑ j ∈ range (nz t), ∑ i ∈ range (nr t), cG t (min e 1) k j i^2/(mz t j*mr t i)) := by
  refine (G.stpI (fun j i => (cG t (min e 1) k j i/(mz t j*mr t i))^2) (T := fun x => trig e x^2) (f := fun _ => 1) (by fun_prop) (by fun_prop)).cg (fun x => ?_) ?_
  --> x : Space
  --> ⊢ gf t e k x ^ 2 = stp t (fun j i => (cG t (min e 1) k j i / (mz t j * mr t i)) ^ 2) x * (trig e (ang x) ^ 2 * 1)
  · simp only [gf,stp,mul_pow,indsq G.z,indsq fun i h => (G.r i h).2,mul_one]
  --> ⊢ 2 * π * … = ∑ j ∈ range (nz t), ∑ i ∈ range (nr t), (cG t (min e 1) k j i / (mz t j * mr t i)) ^ 2 * (2 * π * (mz t j * mr t i * TH.av fun θ => trig e θ ^ 2 * UU t (fun x => 1) j i θ))
  simp only [mul_sum]; refine sum_congr rfl fun j hj => sum_congr rfl fun i hi => ?_
  --> j : ℕ;  hj : j ∈ range (nz t);  i : ℕ;  hi : i ∈ range (nr t)
  --> ⊢ 2 * π * (cG t (min e 1) k j i ^ 2 / (mz t j * mr t i)) = …
  have := G.zp hj; have := G.rp hi
  --> this✝ : 0 < mz t j;  this : 0 < mr t i
  simp only [UU,A2k (G.zo hj) (G.ro hi),mul_one,trig2]; /-> ⊢ … = … * (2 * π * (mz t j * mr t i)) -/ field_simp
lemma gf1 (e k) {f : Space → ℝ} (hf : Continuous f) : ∫ x, gf t e k x*f x=2*π*GX t (min e 1) k fun j i => TH.av fun θ => trig e θ*UU t f j i θ := by
  simp only [gf,mul_assoc]; rw [(G.stpI _ (trigc e) hf).2]
  --> ⊢ ∑ j ∈ range (nz t), ∑ i ∈ range (nr t), cG t (min e 1) k j i / (mz t j * mr t i) * (2 * π * (mz t j * mr t i * …)) = 2 * (π * GX t (min e 1) k fun j i => TH.av fun θ => trig e θ * UU t f j i θ)
  simp only [GX,mul_sum]; refine sum_congr rfl fun j hj => sum_congr rfl fun i hi => ?_
  --> j : ℕ;  hj : j ∈ range (nz t);  i : ℕ;  hi : i ∈ range (nr t)
  --> ⊢ … = 2 * (π * (cG t (min e 1) k j i * …))
  have := G.zp hj; have := G.rp hi; /-> this✝ : 0 < mz t j;  this : 0 < mr t i -/ field_simp
end Gd
def dl : ℝ := 0.0000000000001
lemma dlp : 0<dl := by norm_num [dl]
def rq (r : ℝ) := dl/(|r|+dl)
@[fun_prop] lemma rqc : Continuous rq := continuous_const.div (by fun_prop) fun r => by have := dlp; /-> this : 0 < dl  ⊢ |r| + dl ≠ 0 -/ positivity
lemma ric {u w : ℝ → ℝ} (h : Continuous u) (k : Continuous w) (d : ∀ r, HasDerivAt u (w r) r) {R} (p : 0≤R) (e : u R=0) : ∫ r in 0..R, (-120)*(rq r^2*u r^2+2*r*rq r*u r*w r)=0 := by
  rw [Jmul,intervalIntegral.integral_eq_sub_of_hasDerivAt (f := fun r => r*dl/(r+dl)*(u r*u r)) _ (by cII)]
  --> ⊢ -120 * (R * dl / (R + dl) * (u R * u R) - 0 * dl / (0 + dl) * (u 0 * u 0)) = 0
  · simp [e]
  --> ⊢ ∀ x ∈ Set.uIcc 0 R, HasDerivAt (fun r => r * dl / (r + dl) * (u r * u r)) (rq x ^ 2 * u x ^ 2 + 2 * x * rq x * u x * w x) x
  intro r hr; rw [Set.uIcc_of_le p] at hr
  --> r : ℝ;  hr : r ∈ Set.Icc 0 R
  --> ⊢ HasDerivAt (fun r => r * dl / (r + dl) * (u r * u r)) (rq r ^ 2 * u r ^ 2 + 2 * r * rq r * u r * w r) r
  have a := hr.1; have := dlp
  --> a : 0 ≤ r;  this : 0 < dl
  refine ((((hasDerivAt_id' r).mul_const dl).fun_div ((hasDerivAt_id' r).add_const dl) (by positivity)).fun_mul ((d r).fun_mul (d r))).congr_deriv ?_
  --> ⊢ (1 * dl * (r + dl) - r * dl * 1) / (r + dl) ^ 2 * (u r * u r) + r * dl / (r + dl) * (w r * u r + u r * w r) = rq r ^ 2 * u r ^ 2 + 2 * r * rq r * u r * w r
  rw [rq,abs_of_nonneg a]; field_simp; /-> ⊢ u r * ((r + dl - r) * u r + r * (r + dl) * w r * (1 + 1)) = u r * (dl * u r + r * (r + dl) * w r * 2) -/ ring
def WT (t : ℕ) (x : Space) := vv t (x 2) (rad x)-mu t+0.0001-∑ n ∈ range 4, ch t n*(1/‖x-ax (pos n)‖)
lemma ric2 (t θ z) {r} (h : 0<r) (u w : ℝ) : r*WW t z r*u^2+(-120)*(rq r^2*u^2+2*r*rq r*u*w) ≤ r*(0.0001*w^2+WT t (cyl θ z r)*u^2) := by
  have dp := dlp
  --> dp : 0 < dl
  have a n : ch t n*(r*(1/‖cyl θ z r-ax (pos n)‖-1/soft (r^2+(z-pos n)^2)))≤|ch t n| *(2*rq r^2) := by
    have e := axd (cyl θ z r) (pos n); rw [radcyl _ _ h,zcyl] at e
    --> e : ‖cyl θ z r - ax (pos n)‖ ^ 2 = r ^ 2 + (z - pos n) ^ 2
    have l : r≤‖cyl θ z r-ax (pos n)‖ := le_of_sq_le_sq (by linarith [sq_nonneg (z-pos n)]) (norm_nonneg _)
    rw [← e]; generalize ‖cyl θ z r-ax (pos n)‖=x at *
    --> x : ℝ;  e : x ^ 2 = r ^ 2 + (z - pos n) ^ 2;  l : r ≤ x
    --> ⊢ ch t n * (r * (1 / x - 1 / soft (x ^ 2))) ≤ |ch t n| * (2 * rq r ^ 2)
    have x0 := h.trans_le l
    --> x0 : 0 < x
    have s0 := softp (sq_nonneg x); have s2 : _=_+dl^2 := soft2 (sq_nonneg x)
    --> s0 : 0 < soft (x ^ 2);  s2 : soft (x ^ 2) ^ 2 = x ^ 2 + dl ^ 2
    generalize soft (x^2)=s at *
    --> s : ℝ;  s0 : 0 < s;  s2 : s ^ 2 = x ^ 2 + dl ^ 2
    --> ⊢ ch t n * (r * (1 / x - 1 / s)) ≤ |ch t n| * (2 * rq r ^ 2)
    have xs : x≤ s := le_of_sq_le_sq (by linarith [sq_nonneg dl]) s0.le
    have q : r*(1/x-1/s)=r/x*(dl^2/(s*(s+x))) := by field_simp; /-> ⊢ (s - x) * (s + x) = dl ^ 2 -/ linarith
    rw [q]; refine mul_le_mul (le_abs_self _) ?_ (by positivity) (abs_nonneg _)
    --> ⊢ r / x * (dl ^ 2 / (s * (s + x))) ≤ 2 * rq r ^ 2
    calc _ ≤ 1*(dl^2/((r+dl)^2/2)) := mul_le_mul ((div_le_one x0).2 l) (div_le_div_of_nonneg_left (sq_nonneg _) (by positivity) (by linarith [sq_nonneg (r-dl),sq_nonneg (z-pos n),mul_pos s0 x0])) (by positivity) zero_le_one
      _ = _ := by rw [rq,abs_of_pos h]; /-> ⊢ 1 * (dl ^ 2 / ((r + dl) ^ 2 / 2)) = 2 * (dl / (r + dl)) ^ 2 -/ field_simp
  have b := sum_le_sum (s := range 4) fun n _ => a n
  --> b : ∑ i ∈ range 4, ch t i * (r * (1 / ‖cyl θ z r - ax (pos i)‖ - 1 / soft (r ^ 2 + (z - pos i) ^ 2))) ≤ ∑ i ∈ range 4, |ch t i| * (2 * rq r ^ 2)
  have c : ∑ n ∈ range 4, |ch t n|≤30 := by by_cases h : t=0 <;> norm_num [sum_range_succ,ch,ch0,h]
  have d : rq r^2*(144000000*r-60)≤0.0001*r := by
    rw [rq,abs_of_pos h,div_pow,div_mul_eq_mul_div,div_le_iff₀ (by positivity),dl]
    --> ⊢ 1e-13 ^ 2 * (144000000 * r - 60) ≤ 1e-4 * r * (r + 1e-13) ^ 2
    linarith [mul_nonneg h.le (sq_nonneg (r-0.0000002)),sq_nonneg (r-0.0000002),sq_nonneg r]
  simp only [WT,WW,radcyl _ _ h,zcyl,sum_range_succ,sum_range_zero] at b c ⊢
  --> c : 0 + |ch t 0| + |ch t 1| + |ch t 2| + |ch t 3| ≤ 30  ⊢ (long)
  linear_combination u^2*(b+2*rq r^2*c+d)+0.0001*r*sq_nonneg (w+1200000*rq r*u)
lemma Gd.one {t} (G : Gd t) {f : Space → ℝ} (sm : ContDiff ℝ (⊤:ℕ∞) f) (cs : HasCompactSupport f) (I : Integrable fun x => ∑ k, fderiv ℝ f x (ee k)^2/2+WT t x*f x^2) :
    0≤2*π*(∫ x, (∑ k, fderiv ℝ f x (ee k)^2/2+WT t x*f x^2))+∑ e ∈ range 3, ∑ k ∈ range rk, (∫ x, gf t e k x*f x)^2 := by
  have c := sm.continuous
  --> c : Continuous f
  obtain ⟨D,De⟩ : ∃ D : Fin 3 → Space → ℝ, ∀ k x, fderiv ℝ f x (ee k)=D k x := ⟨_,fun _ _ => rfl⟩
  have Dc k : Continuous (D k) := ((sm.continuous_fderiv (by simp)).clm_apply continuous_const).congr (De k)
  have df x := (sm.differentiable (by simp) x).hasFDerivAt
  --> df : ∀ (x : Space), HasFDerivAt f (fderiv ℝ f x) x
  let w θ z r := cos θ*D 0 (cyl θ z r)+sin θ*D 1 (cyl θ z r)
  let s θ z r := cos θ*D 1 (cyl θ z r)-sin θ*D 0 (cyl θ z r)
  have dz θ z r : HasDerivAt (fun z => f (cyl θ z r)) (D 2 (cyl θ z r)) z := by
    have h : HasDerivAt (fun z => cyl θ z r) _ z := ((hasDerivAt_id' z).smul_const (ee 2)).const_add _
    --> h : HasDerivAt (fun z => cyl θ z r) (1 • ee 2) z
    exact ((df _).comp_hasDerivAt z h).congr_deriv (by simp [De])
  have dr θ z r : HasDerivAt (fun r => f (cyl θ z r)) (w θ z r) r := by
    have h : HasDerivAt (fun r => cyl θ z r) _ r := ((((hasDerivAt_id' r).mul_const (cos θ)).smul_const (ee 0)).fun_add (((hasDerivAt_id' r).mul_const (sin θ)).smul_const (ee 1))).add_const _
    --> h : HasDerivAt (fun r => cyl θ z r) ((1 * cos θ) • ee 0 + (1 * sin θ) • ee 1) r
    exact ((df _).comp_hasDerivAt r h).congr_deriv (by simp [De,w])
  have dt θ z r : HasDerivAt (fun θ => f (cyl θ z r)) (r*s θ z r) θ := by
    have h : HasDerivAt (fun θ => cyl θ z r) _ θ := ((((hasDerivAt_cos θ).const_mul r).smul_const (ee 0)).fun_add (((hasDerivAt_sin θ).const_mul r).smul_const (ee 1))).add_const _
    --> h : HasDerivAt (fun θ => cyl θ z r) ((r * -sin θ) • ee 0 + (r * cos θ) • ee 1) θ
    exact ((df _).comp_hasDerivAt θ h).congr_deriv (by simp [De,s]; /-> ⊢ -(r * sin θ * D 0 (cyl θ z r)) + r * cos θ * D 1 (cyl θ z r) = r * (cos θ * D 1 (cyl θ z r) - sin θ * D 0 (cyl θ z r)) -/ ring)
  obtain ⟨C,hC⟩ := cs.isCompact.isBounded.exists_norm_le
  --> C : ℝ;  hC : ∀ x ∈ tsupport f, ‖x‖ ≤ C
  obtain ⟨R,hR⟩ := exists_gt (max (max C 0) (max (-gz t 0) (max (gz t (nz t)) (gr t (nr t)))))
  --> R : ℝ;  hR : max (max C 0) (max (-gz t 0) (max (gz t (nz t)) (gr t (nr t)))) < R
  simp only [max_lt_iff] at hR; obtain ⟨⟨R1,R0⟩,R2,R3,R4⟩ := hR
  --> R1 : C < R;  R0 : 0 < R;  R2 : -gz t 0 < R;  R3 : gz t (nz t) < R;  R4 : gr t (nr t) < R
  have out θ z r (h : 0<r) (k : cyl θ z r ∈ tsupport f) : -R<z ∧ z<R ∧ r<R := by
    have e := axd (cyl θ z r) 0
    --> e : ‖cyl θ z r - ax 0‖ ^ 2 = rad (cyl θ z r) ^ 2 + ((cyl θ z r).ofLp 2 - 0) ^ 2
    rw [radcyl _ _ h,zcyl,show ax 0=0 by ext k; fin_cases k <;> simp [ax],sub_zero,sub_zero] at e
    --> e : ‖cyl θ z r‖ ^ 2 = r ^ 2 + z ^ 2
    have l : r^2+z^2<R^2 := by rw [← e]; gcongr; /-> ⊢ ‖cyl θ z r‖ < R -/ exact (hC _ k).trans_lt R1
    refine ⟨?_,?_,?_⟩ <;> nlinarith only [l,R0,sq_nonneg r,sq_nonneg z]
  let e θ z r := 0.4999*(D 2 (cyl θ z r)^2+w θ z r^2+s θ z r^2)+WW t z r*f (cyl θ z r)^2
  let q θ z r := (-120)*(rq r^2*f (cyl θ z r)^2+2*r*rq r*f (cyl θ z r)*w θ z r)
  have B := boxI (neg_le_self R0.le) le_rfl R0.le (fun θ z r => r*e θ z r+q θ z r) (by simp only [e,q,w,s]; fun_prop)
  --> B : Integrable (fun p => ind (-R) R p.2.1 * ind 0 R p.2.2 * (p.2.2 * e p.1 p.2.1 p.2.2 + q p.1 p.2.1 p.2.2)) NU ∧ ∫ (p : ℝ × ℝ × ℝ), ind (-R) R p.2.1 * ind 0 R p.2.2 * (p.2.2 * e p.1 p.2.1 p.2.2 + q p.1 p.2.1 p.2.2) ∂NU = ∫ (θ : ℝ) in -π..π, ∫ (z : ℝ) in -R..R, ∫ (r : ℝ) in 0..R, r * e θ z r + q θ z r
  have L := integral_mono_ae B.1 ((cylI I.1).1.1 I) (by
    --> ⊢ (fun p => ind (-R) R p.2.1 * ind 0 R p.2.2 * (p.2.2 * e p.1 p.2.1 p.2.2 + q p.1 p.2.1 p.2.2)) ≤ᵐ[NU] fun p => p.2.2 * (∑ k, (fderiv ℝ f (cyl p.1 p.2.1 p.2.2)) (ee k) ^ 2 / 2 + WT t (cyl p.1 p.2.1 p.2.2) * f (cyl p.1 p.2.1 p.2.2) ^ 2)
    filter_upwards [NUae]; rintro ⟨θ,z,r⟩ ⟨-,h⟩; dsimp only at h ⊢
    --> θ z r : ℝ;  h : 0 < r
    --> ⊢ ind (-R) R z * ind 0 R r * (r * e θ z r + q θ z r) ≤ r * (∑ k, (fderiv ℝ f (cyl θ z r)) (ee k) ^ 2 / 2 + WT t (cyl θ z r) * f (cyl θ z r) ^ 2)
    by_cases k : cyl θ z r ∈ tsupport f
    --> k : cyl θ z r ∈ tsupport f
    · obtain ⟨a,b,c⟩ := out θ z r h k
      --> a : -R < z;  b : z < R;  c : r < R
      have E : w θ z r^2+s θ z r^2=D 0 (cyl θ z r)^2+D 1 (cyl θ z r)^2 := by simp only [w,s]; /-> ⊢ (cos θ * D 0 (cyl θ z r) + sin θ * D 1 (cyl θ z r)) ^ 2 + (cos θ * D 1 (cyl θ z r) - sin θ * D 0 (cyl θ z r)) ^ 2 = … -/ linear_combination (D 0 (cyl θ z r)^2+D 1 (cyl θ z r)^2)*sin_sq_add_cos_sq θ
      simp only [ind,a,b.le,c.le,h,and_self,if_true,e,q,De,Fin.sum_univ_three]
      --> ⊢ 1 * 1 * (r * (0.4999 * (D 2 (cyl θ z r) ^ 2 + w θ z r ^ 2 + s θ z r ^ 2) + WW t z r * f (cyl θ z r) ^ 2) + -120 * (rq r ^ 2 * f (cyl θ z r) ^ 2 + 2 * r * rq r * f (cyl θ z r) * w θ z r)) ≤ r * (D 0 (cyl θ z r) ^ 2 / 2 + D 1 (cyl θ z r) ^ 2 / 2 + D 2 (cyl θ z r) ^ 2 / 2 + …)
      linear_combination ric2 t θ z h (f (cyl θ z r)) (w θ z r)+r/2*E+0.0001*r*(sq_nonneg (s θ z r)+sq_nonneg (D 2 (cyl θ z r)))
    --> k : cyl θ z r ∉ tsupport f
    · simp [e,q,w,s,← De,image_eq_zero_of_notMem_tsupport k,fderiv_of_notMem_tsupport ℝ k])
  --> L : ∫ (x : ℝ × ℝ × ℝ), ind (-R) R x.2.1 * ind 0 R x.2.2 * (x.2.2 * e x.1 x.2.1 x.2.2 + q x.1 x.2.1 x.2.2) ∂NU ≤ ∫ (x : ℝ × ℝ × ℝ), x.2.2 * (∑ k, (fderiv ℝ f (cyl x.1 x.2.1 x.2.2)) (ee k) ^ 2 / 2 + WT t (cyl x.1 x.2.1 x.2.2) * f (cyl x.1 x.2.1 x.2.2) ^ 2) ∂NU
  replace L := (B.2.symm.trans_le L).trans_eq (cylI I.1).2.symm
  --> L : ∫ (θ : ℝ) in -π..π, ∫ (z : ℝ) in -R..R, ∫ (r : ℝ) in 0..R, r * e θ z r + q θ z r ≤ ∫ (x : Space), ∑ k, (fderiv ℝ f x) (ee k) ^ 2 / 2 + WT t x * f x ^ 2
  have z θ z : ∫ r in 0..R, (r*e θ z r+q θ z r)=∫ r in 0..R, r*e θ z r := by
    rw [Jadd (by simp only [e,w,s]; fun_prop) (by simp only [q,w]; fun_prop),add_eq_left]
    --> ⊢ ∫ (x : ℝ) in 0..R, q θ z x = 0
    exact ric (by fun_prop) (by simp only [w]; fun_prop) (dr θ z) R0.le (image_eq_zero_of_notMem_tsupport fun k => lt_irrefl _ (out θ z R R0 k).2.2)
  simp only [z,THint] at L
  --> L : (2 * π * TH.av fun θ => ∫ (z : ℝ) in -R..R, ∫ (r : ℝ) in 0..R, r * e θ z r) ≤ …
  have P := G.four (U := UU t f) (V := fun j i θ => A2 (CZ t j) (CR t i) fun z r => r*s θ z r) (fun j i => by unfold UU; fun_prop) (fun j i => by simp only [s]; /-> j i : ℕ  ⊢ Continuous fun θ => A2 (CZ t j) (CR t i) fun z r => r * (cos θ * D 1 (cyl θ z r) - sin θ * D 0 (cyl θ z r)) -/ fun_prop)
    (fun j i θ => (CZ t j).der (fun θ z => (CR t i).der (fun θ r => dt θ z r) θ) θ) (fun j i => by simp [UU,cyl])
  --> P : 0 ≤ (TH.av fun x => (QQ t 0 fun j i => UU t f j i x) + BB t fun j i => A2 (CZ t j) (CR t i) fun z r => r * s x z r) + ∑ e ∈ range 3, ∑ l ∈ range rk, (GX t (min e 1) l fun j i => TH.av fun x => trig e x * UU t f j i x) ^ 2
  have Q : TH.av (fun θ => QQ t 0 (fun j i => UU t f j i θ)+BB t fun j i => A2 (CZ t j) (CR t i) fun z r => r*s θ z r) ≤ TH.av fun θ => ∫ z in -R..R, ∫ r in 0..R, r*e θ z r := by
    refine THok.le (fun θ _ _ => ?_) (by simp only [QQ,BB,UU,s]; fun_prop) (by simp only [e,w,s]; /-> ⊢ Continuous fun θ => ∫ (z : ℝ) in -R..R, ∫ (r : ℝ) in 0..R, r * (0.4999 * (D 2 (cyl θ z r) ^ 2 + (cos θ * D 0 (cyl θ z r) + sin θ * D 1 (cyl θ z r)) ^ 2 + (cos θ * D 1 (cyl θ z r) - sin θ * D 0 (cyl θ z r)) ^ 2) + WW t z r * f (cyl θ z r) ^ 2) -/ fun_prop)
    --> θ : ℝ;  x✝¹ : TH.a < θ;  x✝ : θ < TH.b  ⊢ ((QQ t 0 fun j i => UU t f j i θ) + …) ≤ …
    exact (G.plane (s := s θ) (by fun_prop) (by fun_prop) (by fun_prop) (by fun_prop) (dz θ) (dr θ)).trans (G.box (u := e θ) (by simp only [e,w,s]; fun_prop) (by linarith only [R2]) R3.le R4.le fun z r h => by simp only [e]; /-> z r : ℝ;  h : 0 ≤ WW t z r  ⊢ 0 ≤ 0.4999 * (D 2 (cyl θ z r) ^ 2 + w θ z r ^ 2 + s θ z r ^ 2) + WW t z r * f (cyl θ z r) ^ 2 -/ positivity)
  simp only [G.gf1 _ _ c,mul_pow,← mul_sum]
  --> ⊢ 0 ≤ … + 2 ^ 2 * π ^ 2 * ∑ i ∈ range 3, ∑ i_1 ∈ range rk, (GX t (min i 1) i_1 fun j i_2 => TH.av fun θ => trig i θ * UU t f j i_2 θ) ^ 2
  linear_combination (2*π)*L+(2*π)^2*(P+Q)

lemma lower {t} (G : Gd t) {ψ} (h : MM.IsState ψ) : low t+nuclearRepulsion nuclei+(if t=0 then 3.125 else -11)*mean (Vn 1) ψ ≤ MM.energy ψ := by
  let F (i : Fin 17) (x : Cf) := ∑ k, fderiv ℝ ψ x (Pi.single i (ee k))^2/2+WT t (x i)*ψ x^2
  have I i : Integrable (F i) := by
    refine (ikin h i).add (((HI.of (isq (w := fun x : Cf => vv t (x i 2) (rad (x i))-mu t+0.0001) (by fun_prop) h.1.continuous h.2.1)).sub (HI.sum (range 4) fun n _ => (HI.of (inuc h i (ax (pos n)))).mul (ch t n))).cg (fun x => ?_) rfl).1
    --> x : Cf
    --> ⊢ WT t (x i) * ψ x ^ 2 = (vv t ((x i).ofLp 2) (rad (x i)) - mu t + 1e-4) * ψ x ^ 2 - ∑ i_1 ∈ range 4, ch t i_1 * (1 / ‖x i - ax (pos i_1)‖ * ψ x ^ 2)
    simp only [WT,sum_range_succ,sum_range_zero]; ring
  choose n hn nl using fun e k => fermi h.1.continuous.measurable h.2.2.1 (inorm h) (gfm t e k) (G.gf2 e k)
  --> n : ℕ → ℕ → Fin 17 → ℝ
  --> hn : ∀ (e k : ℕ) (i : Fin (16 + 1)), HI (fun x => (∫ (y : Space), gf t e k y * ψ (ins i y x)) ^ 2) (n e k i)
  --> nl : ∀ (e k : ℕ), ∑ i, n e k i ≤ 2 * (2 * π * ∑ j ∈ range (nz t), ∑ i ∈ range (nr t), cG t (min e 1) k j i ^ 2 / (mz t j * mr t i))
  have A i : 0≤2*π*(∫ x, F i x)+∑ e ∈ range 3, ∑ k ∈ range rk, n e k i := by
    have a := (HIins i _ _).1 (HI.of (I i))
    --> a : HI (fun p => F i (ins i p.1 p.2)) (∫ (x : Fin (16 + 1) → Space), F i x)
    have b : HI (fun x => ∫ y, F i (ins i y x)) (∫ x, F i x) := ⟨a.1.integral_prod_right,(integral_prod_symm _ a.1).symm.trans a.2⟩
    rw [← ((b.mul (2*π)).add (HI.sum (range 3) fun e _ => HI.sum (range rk) fun k _ => hn e k i)).2]
    --> ⊢ 0 ≤ ∫ (x : Fin 16 → Space), (fun x => (2 * π * ∫ (y : Space), F i (ins i y x)) + ∑ i_1 ∈ range 3, ∑ i_2 ∈ range rk, (∫ (y : Space), gf t i_1 i_2 y * ψ (ins i y x)) ^ 2) x
    refine integral_nonneg_of_ae ?_
    --> ⊢ 0 ≤ᵐ[volume] fun x => …
    filter_upwards [a.1.prod_left_ae] with x hx
    --> x : Fin 16 → Space;  hx : Integrable (fun x_1 => F i (ins i x_1 x)) volume
    --> ⊢ 0 x ≤ (2 * π * ∫ (y : Space), F i (ins i y x)) + ∑ i_1 ∈ range 3, ∑ i_2 ∈ range rk, (∫ (y : Space), gf t i_1 i_2 y * ψ (ins i y x)) ^ 2
    obtain ⟨p,q,r⟩ := slice h i x
    --> p : ContDiff ℝ ↑⊤ fun y => ψ (ins i y x);  q : HasCompactSupport fun y => ψ (ins i y x)
    --> r : ∀ (y v : Space), (fderiv ℝ (fun y => ψ (ins i y x)) y) v = (fderiv ℝ ψ (ins i y x)) (Pi.single i v)
    have := G.one p q
    --> this : Integrable (fun x_1 => ∑ k, (fderiv ℝ (fun y => ψ (ins i y x)) x_1) (ee k) ^ 2 / 2 + WT t x_1 * ψ (ins i x_1 x) ^ 2) volume → 0 ≤ (2 * π * ∫ (x_1 : Space), ∑ k, (fderiv ℝ (fun y => ψ (ins i y x)) x_1) (ee k) ^ 2 / 2 + WT t x_1 * ψ (ins i x_1 x) ^ 2) + ∑ e ∈ range 3, ∑ k ∈ range rk, (∫ (x_1 : Space), gf t e k x_1 * ψ (ins i x_1 x)) ^ 2
    simp only [F,show ∀ y, ins i y x i=y by simp [ins]] at hx ⊢
    --> hx : Integrable (fun x_1 => ∑ k, (fderiv ℝ ψ (ins i x_1 x)) (Pi.single i (ee k)) ^ 2 / 2 + WT t x_1 * ψ (ins i x_1 x) ^ 2) volume
    --> ⊢ 0 x ≤ (2 * π * ∫ (y : Space), ∑ k, (fderiv ℝ ψ (ins i y x)) (Pi.single i (ee k)) ^ 2 / 2 + WT t y * ψ (ins i y x) ^ 2) + …
    simp only [r] at this; /-> this : Integrable (fun x_1 => ∑ x_2, (fderiv ℝ ψ (ins i x_1 x)) (Pi.single i (ee x_2)) ^ 2 / 2 + WT t x_1 * ψ (ins i x_1 x) ^ 2) volume → 0 ≤ (2 * π * ∫ (x_1 : Space), ∑ x_2, (fderiv ℝ ψ (ins i x_1 x)) (Pi.single i (ee x_2)) ^ 2 / 2 + WT t x_1 * ψ (ins i x_1 x) ^ 2) + … -/ exact this hx
  have B := sum_nonneg (s := univ) fun i _ => A i
  --> B : 0 ≤ ∑ i, ((2 * π * ∫ (x : Cf), F i x) + ∑ e ∈ range 3, ∑ k ∈ range rk, n e k i)
  have C := sum_le_sum (s := range 3) fun e _ => sum_le_sum (s := range rk) fun k _ => nl e k
  --> C : ∑ i ∈ range 3, ∑ i_1 ∈ range rk, ∑ i_2, n i i_1 i_2 ≤ ∑ i ∈ range 3, ∑ i_1 ∈ range rk, 2 * (2 * π * ∑ j ∈ range (nz t), ∑ i_2 ∈ range (nr t), cG t (min i 1) i_1 j i_2 ^ 2 / (mz t j * mr t i_2))
  simp only [sum_add_distrib,← mul_sum,sum_comm (s := (univ : Finset (Fin 17))) (t := range _)] at B C
  --> B : 0 ≤ (2 * π * ∑ i, ∫ (x : Cf), F i x) + ∑ x ∈ range 3, ∑ y ∈ range rk, ∑ x_1, n x y x_1
  --> C : … ≤ 2 * (2 * π * ∑ i ∈ range 3, ∑ i_1 ∈ range rk, …)
  let K := ∑ k ∈ range ng, ∑ l ∈ range ng, sc t k*sc t l*ker (sw t k+sw t l) ((sz t k-sz t l)^2)
  have D := ((HI.sum univ fun i _ => HI.of (I i)).add ((iVn h 1).mul (if t=0 then 3.125 else -11))).add ((inorm h).mul (17*(mu t-0.0001)-K/2+nuclearRepulsion nuclei))
  --> D : HI (fun x => ∑ i, F i x + (if t = 0 then 3.125 else -11) * (Vn 1 x * ψ x ^ 2) + (17 * (mu t - 1e-4) - K / 2 + nuclearRepulsion nuclei) * ψ x ^ 2) ((∑ i, ∫ (x : Cf), F i x) + (if t = 0 then 3.125 else -11) * mean (Vn 1) ψ + (17 * (mu t - 1e-4) - K / 2 + nuclearRepulsion nuclei) * 1)
  have E := integral_mono_ae D.1 (ien h).1 (by
    --> ⊢ (fun x => ∑ i, F i x + (if t = 0 then 3.125 else -11) * (Vn 1 x * ψ x ^ 2) + (17 * (mu t - 1e-4) - K / 2 + nuclearRepulsion nuclei) * ψ x ^ 2) ≤ᵐ[volume] fun x => kin ψ x + MM.potential x * ψ x ^ 2
    filter_upwards [aene] with x hx
    --> x : Cf;  hx : ∀ (i j : Fin 17), i ≠ j → x i ≠ x j  ⊢ … ≤ kin ψ x + MM.potential x * ψ x ^ 2
    choose k hk using fun i => vvex t (x i 2) (rad (x i))
    --> k : Fin 17 → ℕ
    --> hk : ∀ (i : Fin 17), vv t ((x i).ofLp 2) (rad (x i)) = vs t (k i) ((x i).ofLp 2) (rad (x i))
    have O := onsager x hx (fun i => wid (k i)) (fun _ => exp_pos _) ng (sc t) (sw t) (fun k => ax (sz t k)) fun k h => (G.s k h).2
    --> O : ∑ i, (∑ k_1 ∈ range ng, sc t k_1 * ker (wid (k i) + sw t k_1) (‖x i - ax (sz t k_1)‖ ^ 2) - ker (wid (k i) + wid (k i)) 0 / 2) ≤ Vee x / 2 + (∑ k ∈ range ng, ∑ l ∈ range ng, sc t k * sc t l * ker (sw t k + sw t l) (‖ax (sz t k) - ax (sz t l)‖ ^ 2)) / 2
    have aa a b : ‖ax a-ax b‖^2=(a-b)^2 := by rw [nsq]; /-> ⊢ (ax a - ax b).ofLp 0 ^ 2 + (ax a - ax b).ofLp 1 ^ 2 + (ax a - ax b).ofLp 2 ^ 2 = (a - b) ^ 2 -/ simp [ax]
    simp only [aa] at O; simp only [axd] at O
    --> O : ∑ x_1, (∑ x_2 ∈ range ng, sc t x_2 * ker (wid (k x_1) + sw t x_2) (rad (x x_1) ^ 2 + ((x x_1).ofLp 2 - sz t x_2) ^ 2) - ker (wid (k x_1) + wid (k x_1)) 0 / 2) ≤ Vee x / 2 + (∑ x ∈ range ng, ∑ x_1 ∈ range ng, sc t x * sc t x_1 * ker (sw t x + sw t x_1) ((sz t x - sz t x_1) ^ 2)) / 2
    replace O : ∑ i, vv t (x i 2) (rad (x i))≤Vee x/2+K/2 := by simp only [hk]; /-> ⊢ ∑ x_1, vs t (k x_1) ((x x_1).ofLp 2) (rad (x x_1)) ≤ Vee x / 2 + K / 2 -/ exact O
    have e : ∑ i, WT t (x i)=∑ i, vv t (x i 2) (rad (x i))-17*mu t+17*0.0001-∑ n ∈ range 4, ch t n*Vn n x := by
      simp only [WT,sum_sub_distrib,sum_add_distrib,Vn,mul_sum]; rw [sum_comm]; /-> ⊢ ∑ x_1, vv t ((x x_1).ofLp 2) (rad (x x_1)) - ∑ x, mu t + ∑ x, 1e-4 - ∑ y ∈ range 4, ∑ x_1, ch t y * (1 / ‖x x_1 - ax (pos y)‖) = ∑ x_1, vv t ((x x_1).ofLp 2) (rad (x x_1)) - 17 * mu t + 17 * 1e-4 - ∑ n ∈ range 4, ∑ i, ch t n * (1 / ‖x i - ax (pos n)‖) -/ simp
    have c : ∑ n ∈ range 4, ch t n*Vn n x=∑ n ∈ range 4, ch0 n*Vn n x+(if t=0 then 3.125 else -11)*Vn 1 x := by simp [ch,add_mul,sum_add_distrib]
    simp only [F,sum_add_distrib,← sum_mul,e,c,MM,molecule,coul,kin,kinetic,ee,mul_one]
    --> ⊢ ∑ x_1, ∑ k, (fderiv ℝ ψ x) (Pi.single x_1 (EuclideanSpace.single k 1)) ^ 2 / 2 + (∑ x_1, vv t ((x x_1).ofLp 2) (rad (x x_1)) - 17 * mu t + 17 * 1e-4 - (∑ n ∈ range 4, ch0 n * Vn n x + (if t = 0 then 3.125 else -11) * Vn 1 x)) * ψ x ^ 2 + … + … ≤ ∑ x_1, ∑ x_2, (fderiv ℝ ψ x) (Pi.single x_1 (EuclideanSpace.single x_2 1)) ^ 2 / 2 + (1 / 2 * Vee x - ∑ n ∈ range 4, ch0 n * Vn n x + nuclearRepulsion nuclei) * ψ x ^ 2
    linear_combination ψ x^2*O)
  --> E : ∫ (x : Cf), ∑ i, F i x + (if t = 0 then 3.125 else -11) * (Vn 1 x * ψ x ^ 2) + (17 * (mu t - 1e-4) - K / 2 + nuclearRepulsion nuclei) * ψ x ^ 2 ≤ ∫ (x : Cf), kin ψ x + MM.potential x * ψ x ^ 2
  rw [D.2,(ien h).2] at E
  --> E : (∑ i, ∫ (x : Cf), F i x) + (if t = 0 then 3.125 else -11) * mean (Vn 1) ψ + … * 1 ≤ MM.energy ψ
  refine le_of_mul_le_mul_left ?_ two_pi_pos
  --> ⊢ 2 * π * (low t + nuclearRepulsion nuclei + …) ≤ 2 * π * MM.energy ψ
  simp only [low,K] at E ⊢
  --> E : … + (17 * (mu t - 1e-4) - (∑ k ∈ range ng, ∑ l ∈ range ng, sc t k * sc t l * ker (sw t k + sw t l) ((sz t k - sz t l) ^ 2)) / 2 + nuclearRepulsion nuclei) * 1 ≤ MM.energy ψ
  --> ⊢ 2 * π * (17 * (mu t - 1e-4) - (∑ k ∈ range ng, ∑ l ∈ range ng, sc t k * sc t l * ker (sw t k + sw t l) ((sz t k - sz t l) ^ 2)) / 2 - 2 * ∑ e ∈ range 3, ∑ k ∈ range rk, ∑ j ∈ range (nz t), ∑ i ∈ range (nr t), cG t (min e 1) k j i ^ 2 / (mz t j * mr t i) + nuclearRepulsion nuclei + …) ≤ 2 * π * MM.energy ψ
  linear_combination B+C+(2*π)*E
lemma bounds (F : Facts) {a b l0 l1 : ℝ} (h0 : l0≤ low 0) (h1 : l1≤ low 1) (ha : 11*a+0.00001≤ l1+129.9143) (hb : -129.9143-l0+0.00002≤3.125*b) : Claim a ∧ ¬Claim b := by
  have A ψ (h : MM.IsState ψ) := lower (gdF F (t := 0) (by simp)) h
  --> A : ∀ (ψ : (Fin 17 → Space) → ℝ), MM.IsState ψ → low 0 + nuclearRepulsion nuclei + (if 0 = 0 then 3.125 else -11) * mean (Vn 1) ψ ≤ MM.energy ψ
  have B ψ (h : MM.IsState ψ) := lower (gdF F (t := 1) (by simp)) h
  --> B : ∀ (ψ : (Fin 17 → Space) → ℝ), MM.IsState ψ → low 1 + nuclearRepulsion nuclei + (if 1 = 0 then 3.125 else -11) * mean (Vn 1) ψ ≤ MM.energy ψ
  simp only [if_true,one_ne_zero,if_false] at A B
  --> A : ∀ (ψ : (Fin 17 → Space) → ℝ), MM.IsState ψ → low 0 + nuclearRepulsion nuclei + 3.125 * mean (Vn 1) ψ ≤ MM.energy ψ
  --> B : ∀ (ψ : (Fin 17 → Space) → ℝ), MM.IsState ψ → low 1 + nuclearRepulsion nuclei + -11 * mean (Vn 1) ψ ≤ MM.energy ψ
  obtain ⟨f,hf,u⟩ := upper F
  --> f : (Fin 17 → Space) → ℝ;  hf : MM.IsState f;  u : MM.energy f ≤ -129.9143 + nuclearRepulsion nuclei
  have g : MM.groundEnergy≤MM.energy f := csInf_le ⟨(88*l0+25*l1)/113+nuclearRepulsion nuclei,by rintro _ ⟨ψ,h,rfl⟩; linarith [A ψ h,B ψ h]⟩ ⟨f,hf,rfl⟩
  let S := {a | ∃ ε>0, ∀ ψ, MM.IsState ψ → MM.energy ψ≤MM.groundEnergy+ε → a≤ mean (Vn 1) ψ}
  have q : quantity=sSup S := rfl
  have m : a ∈ S := ⟨0.00001,by norm_num,fun ψ h e => by linarith [B ψ h]⟩
  have U : ∀ c ∈ S, c≤ b-0.000001 := by
    rintro c ⟨ε,e,H⟩
    --> c ε : ℝ;  e : ε > 0
    --> H : ∀ (ψ : (Fin 17 → Space) → ℝ), MM.IsState ψ → MM.energy ψ ≤ MM.groundEnergy + ε → c ≤ mean (Vn 1) ψ
    obtain ⟨_,⟨ψ,h,rfl⟩,l⟩ := Real.lt_sInf_add_pos (s := MM.energy '' {ψ | MM.IsState ψ}) ⟨_,f,hf,rfl⟩ (show 0< min ε 0.00001 by positivity)
    --> ψ : (Fin 17 → Space) → ℝ;  h : ψ ∈ {ψ | MM.IsState ψ}
    --> l : MM.energy ψ < sInf (MM.energy '' {ψ | MM.IsState ψ}) + min ε 1e-5
    change _<MM.groundEnergy+_ at l
    --> l : MM.energy ψ < MM.groundEnergy + min ε 1e-5
    linarith [H ψ h (by linarith [min_le_left ε 0.00001]),min_le_right ε 0.00001,A ψ h]
  rw [Claim,Claim,q]
  --> ⊢ a ≤ sSup S ∧ ¬b ≤ sSup S
  exact ⟨le_csSup ⟨_,U⟩ m,fun h => by linarith [csSup_le ⟨a,m⟩ U]⟩
end
theorem main : Facts → Claim (3.06489) ∧ ¬Claim (13.4259) :=
  fun F => bounds F F.2.2.2.2.1 F.2.2.2.2.2.1 (by norm_num) (by norm_num)
```
